# An acceptor in germanium: bounds proved in Lean

## Problem

I want a rigorous lower bound on the ground-state energy of a hole that is bound to an acceptor in a semiconductor such as germanium. At the top of the valence band the hole has a spin J of 3/2, which couples to its momentum p and splits it into light and heavy holes, whose masses depend on direction. Luttinger's Hamiltonian for it is H = (1 + 5γ₂/2) p²/2 - γ₂ ∑ p_a² J_a² - γ₃ ∑ p_a p_b (J_a J_b + J_b J_a) - 1/r, where the first sum is over the three axes and the second over their three pairs. The units are the effective atomic ones, in which γ₁ = 1. I take γ₂ = 0.317 and γ₃ = 0.425, which are close to germanium's, where the unit of energy is about 9 meV. The known value, from my own variational calculation, is -1.190133.

## Result

The exact value is -1.19013332400224324868304886222127962966752580545797159600449301697678610404101… The proved lower and upper bounds agree to 273 decimal places. The bounds differ by 1.5e-274 of the size of the lower one. The known value quoted above is only approximate.

## The claim in Lean 4

```lean
import Mathlib

open MeasureTheory

abbrev Space := EuclideanSpace ℝ (Fin 3)

/-- Luttinger's parameter γ₂, divided by γ₁. -/
noncomputable def gamma2 : ℝ := 0.317

/-- Luttinger's parameter γ₃, divided by γ₁. -/
noncomputable def gamma3 : ℝ := 0.425

/-- The raising operator of a spin 3/2. -/
noncomputable def raising : Matrix (Fin 4) (Fin 4) ℂ :=
  !![0, Real.sqrt 3, 0, 0; 0, 0, 2, 0; 0, 0, 0, Real.sqrt 3; 0, 0, 0, 0]

/-- The three components of that spin. -/
noncomputable def spin : Fin 3 → Matrix (Fin 4) (Fin 4) ℂ :=
  ![(1 / 2 : ℂ) • (raising.transpose + raising), (Complex.I / 2) • (raising.transpose - raising),
    Matrix.diagonal ![3 / 2, 1 / 2, -1 / 2, -3 / 2]]

/-- The hole's inverse mass, which is a tensor whose entries act on its spin. -/
noncomputable def inverseMass (a b : Fin 3) : Matrix (Fin 4) (Fin 4) ℂ :=
  if a = b then (1 + 5 / 2 * gamma2) • 1 - (2 * gamma2) • spin a ^ 2
  else -gamma3 • (spin a * spin b + spin b * spin a)

noncomputable def kinetic (ψ : Space → Fin 4 → ℂ) (r : Space) : ℝ :=
  ∑ a, ∑ b, (star (fderiv ℝ ψ r (EuclideanSpace.single a 1)) ⬝ᵥ
    (inverseMass a b).mulVec (fderiv ℝ ψ r (EuclideanSpace.single b 1))).re / 2

noncomputable def density (ψ : Space → Fin 4 → ℂ) (r : Space) : ℝ :=
  ∑ s, ‖ψ r s‖ ^ 2

/-- Every state of the hole has energy at least `bound`. -/
def Claim (bound : ℝ) : Prop :=
  ∀ ψ : Space → Fin 4 → ℂ, ContDiff ℝ (⊤ : ℕ∞) ψ → HasCompactSupport ψ →
    bound * ∫ r, density ψ r ≤ ∫ r, (kinetic ψ r - density ψ r / ‖r‖)
```

## Numerical facts

These assertions were checked in ball arithmetic. The proof assumes them, as the proposition `Facts` about exact real numbers, with their definitions in the namespace `Numerics`. A body of `...` stands for an array in the certificate.

```python
# Written by solver/build.py. See solver/README.md.
bits = 1024
q = 16
Rad = 315.0
g1 = 1.0
g2 = 0.317
g3 = 0.425
EL = -1.19013332400224324868304886222127962966752580545797159600449301697678610404101854096641900955671553162397705538606516430388566803835305765841858430556039843491185526645192656108890782558362253889245446186659838436273796740294892854743342291909484438458645240194407719977040953670
EU = -1.19013332400224324868304886222127962966752580545797159600449301697678610404101854096641900955671553162397705538606516430388566803835305765841858430556039843491185526645192656108890782558362253889245446186659838436273796740294892854743342291909484438458645240194407719977040935553
sigma = 0.022462390357

# ======================================================================================================================
# Unpacking the trial function. The proof assumes nothing about it, so none of this part has to be trusted.
# ======================================================================================================================
def size(i: Nat) -> Nat: ...
def rank(b: Nat) -> Nat: ...
def blk(h: Nat) -> Nat: ...
def off(h: Nat) -> Nat: ...
def budgets(h: Nat) -> Real: ...
def width(h: Nat, k: Nat) -> Nat: ...
def levelBits(h: Nat) -> Nat: ...
def quantum(h: Nat) -> Real: ...
def chunks(b: Nat) -> Nat: ...
def stageAt(b: Nat) -> Nat: ...
def rowBits(b: Nat, k: Nat) -> Nat: ...
def byteCount(p: Nat) -> Nat: ...
def topByte(p: Nat) -> Nat: ...
def lowBytes(p: Nat) -> Nat: ...
N = size(0)
K = size(1)
NB = size(2)
H = size(3)
precision = size(5)
unitBits = size(6)

@table(2 * precision + 200)
def pw(n: Nat) -> Real:
    return real(2) ** n
# The floor of x, between lo and lo + 2^n.
def search(x: Real, lo: Nat, bit: Nat, n: Nat) -> Nat:
    return lo if n == 0 else search(x, lo if x < lo + bit else lo + bit, bit // 2, n - 1)
def truncate(x: Real, n: Nat) -> Real:
    y = x * pw(52)
    d = search(y, 0, 2251799813685248, 52)
    return (d + (0 if n == 0 else truncate(y - d, n - 1))) / pw(52)
# An exact number with 52 n bits that is close to x, where |x| < 2^(top - 1).
def exact(x: Real, top: Nat, n: Nat) -> Real:
    return (truncate(x / pw(top) + 0.5 + 0.4 / pw(52 * n), n - 1) - 0.5) * pw(top)
# The same number x, with only n bits after the point in the ball's centre.
def short(x: Real, n: Nat) -> Real:
    return x + pw(precision - n) - pw(precision - n)
def budget(h: Nat) -> Real:
    return budgets(h) / pw(2 * unitBits)
def wide(h: Nat, k: Nat) -> Real:
    return pw(precision // 2 - width(h, k))
def scale(h: Nat, j: Nat) -> Real:
    return quantum(h) / pw(unitBits)
# The floor of x, which has `top` bits and then n groups of 40.
def floor(n: Nat, x: Real, top: Nat) -> Real:
    d = search(x / pw(40 * n), 0, 2 ** (top - 1), top) * pw(40 * n)
    return d if n == 0 else d + floor(n - 1, x - d, 40)
almostHalf = 0.4987
# The nearest whole number, where |x| < 2^(n - 1).
def whole(x: Real, n: Nat) -> Real:
    return floor((n - 1) // 40, short(x + almostHalf, 100) + pw(n - 1), (n - 1) % 40 + 1) - pw(n - 1)
def rounded(x: Real, top: Nat, n: Nat) -> Real:
    return whole(x * pw(n), top + n) / pw(n)
def logarithm(n: Nat, x: Real, lo: Nat) -> Nat:
    m = min(lo + 2 ** (n - 1), 2 * precision)
    return lo if n == 0 else logarithm(n - 1, x, lo if x < 1.0123 * pw(m) else m)

@table(size(4))
def bytesAt(p: Nat) -> Nat:
    return 0 if p == 0 else bytesAt(p - 1) + byteCount(p - 1)
@table(size(4))
def packed(p: Nat) -> Real:
    return (real(topByte(p)) - 128) * pw(8 * byteCount(p)) + sum(lowBytes(bytesAt(p) + i) * pw(8 * i) for i in range(byteCount(p)))
# The later columns of the radial functions are stored as two matrices of low rank.
def cutAt(i: Nat) -> Nat: ...
def termsAt(i: Nat) -> Nat: ...
def termAt(t: Nat) -> Nat: ...
def termShift(t: Nat) -> Nat: ...
def lowRank(c: Nat, n: Nat, t: Nat) -> Real:
    return packed(termAt(t) + c) / pw(termShift(t)) * packed(termAt(t) + K + n)
@table(stageAt(NB))
def integer(p: Nat) -> Real:
    i = 0 if p % N < cutAt(1) else 1
    return packed(p) if K * N <= p or p % N < cutAt(0) else sum(lowRank(p // N, p % N - cutAt(i), termsAt(i) + t) for t in range(termsAt(i + 1) - termsAt(i)))

# Stage 0 has the radial functions, and stage b has block b in terms of block b - 1. Each is orthonormalised here.
def columns(b: Nat) -> Nat:
    return N if b == 0 else rank(b - 1)
@table(NB, K, K)
def gram(b: Nat, i: Nat, k: Nat) -> Real:
    x = stageAt(b) + i * columns(b)
    y = stageAt(b) + k * columns(b)
    return sum(integer(x + n) * integer(y + n) for n in range(columns(b))) / pw(rowBits(b, i) + rowBits(b, k)) if k <= i and i < rank(b) else 0
# These loops are split so that they stay on one core, as the table is filled one entry at a time.
def base7(w: Nat, x: Nat, y: Nat, z: Nat) -> Nat:
    return 343 * w + 49 * x + 7 * y + z
@table(NB, K * K)
def chol(b: Nat, p: Nat) -> Real:
    i = p // K
    k = p % K
    v = gram(b, i, k) - (0 if p == 0 else sum(chol(b, p - 1 - base7(w, x, y, z)) * chol(b, p - 1 - ((i - k) * K + base7(w, x, y, z))) if base7(w, x, y, z) < k else 0
        for w in range(0 if rank(b) <= i or i < k else k // 343 + 1) for x in range(min(7, k // 49 + 1)) for y in range(7) for z in range(7)))
    return 0 if rank(b) <= i or i < k else sqrt(v) if p == 0 else v / chol(b, p - 1 - ((i - k) * K - 1)) if k < i else sqrt(v)
@table(NB, K, K)
def cholInverse(b: Nat, i: Nat, k: Nat) -> Real:
    return 0 if rank(b) <= i or i < k else ((1 if i == k else 0) - (0 if i == 0 else sum(
        chol(b, i * K + i - 1 - base7(w, x, y, z)) * cholInverse(b, i - 1 - base7(w, x, y, z), k) if base7(w, x, y, z) < i - k else 0
        for w in range((i - k) // 343 + 1) for x in range(min(7, (i - k) // 49 + 1)) for y in range(7) for z in range(7)))) / chol(b, i * K + i)
@table(NB, K, K)
def whiten(b: Nat, i: Nat, k: Nat) -> Real:
    return 0 if rank(b) <= i or i < k else exact(cholInverse(b, i, k), 40, chunks(b) + 1) / pw(rowBits(b, k))
def orthonormal(b: Nat, i: Nat, n: Nat) -> Real:
    return sum(whiten(b, i, k) * integer(stageAt(b) + k * columns(b) + n) for k in range(i + 1))
@table(NB, K, K)
def link(b: Nat, i: Nat, n: Nat) -> Real:
    return exact(orthonormal(b, i, n), 2, chunks(b) + 1) if 0 < b and i < rank(b) and n < columns(b) else 0
def chain0(c: Nat, k: Nat) -> Real:
    return 1 if c == k else 0
@table(K, rank(1))
def chain1(c: Nat, k: Nat) -> Real:
    return short(sum(link(1, k, n) * chain0(c, n) for n in range(rank(0))), 52 * chunks(1) + 70)
# Left out here: 30 repetitive lines, which define chain2, chain3, chain4, chain5, chain6, chain7, chain8, chain9, chain10, chain11.

def chain(y: Nat, c: Nat, k: Nat) -> Real:
    return (((chain0(c, k) if y < 1 else (chain1(c, k) if y < 2 else chain2(c, k))) if y < 3 else (chain3(c, k) if y < 4 else (chain4(c, k) if y < 5 else chain5(c, k)))) if y < 6 else ((chain6(c, k) if y < 7 else (chain7(c, k) if y < 8 else chain8(c, k))) if y < 9 else (chain9(c, k) if y < 10 else (chain10(c, k) if y < 11 else chain11(c, k)))))
@table(NB, K, K)
def CB(b: Nat, k: Nat, c: Nat) -> Real:
    return 0 if rank(b) <= k else chain0(c, k) if b == 0 else exact(chain(b, c, k), 2, chunks(b))

# From the orthonormal Jacobi polynomials for the weight (1 - s)^8 s^(q - 1) to those for s^(q - 1).
@table(N)
def jacobiNorm(n: Nat) -> Real:
    return sqrt((2 * n + 8 + q) * prod((n + q + i) / (n + i + 1) for i in range(8)))
@table(K, N)
def radial(c: Nat, n: Nat) -> Real:
    return orthonormal(0, c, n) * jacobiNorm(n)
@table(K, 8, N)
def lower(c: Nat, a: Nat, m: Nat) -> Real:
    n = N - 1 - m
    return ((radial(c, n) if a == 0 else lower(c, a - 1, m) * (2 * n + 8 - a + q)) + (0 if m == 0 else lower(c, a, m - 1) * (n + q))) / (n + 7 - a + q)
def RU(c: Nat, n: Nat) -> Real:
    return lower(c, 7, N - 1 - n)

# ======================================================================================================================
# The facts. Everything above only builds a trial function, and the proof never looks inside it:
#   radial function c = (1 - s)^4 * sum_n RU(c, n) (2n + q) P_n(s),  r = Rad * s^q,  P_n Jacobi polynomials,
#   function k of block b = sum_c CB(b, k, c) * (radial function c),
#   the harmonic (l, m) = (2h, j - 2h) gets scale(h, j) * sum_k A(off(h) + j * rank(blk(h)) + k) * (function k of block blk(h)).
# ======================================================================================================================
M = N + 4 + 2 * q

@table(M + 2 * q + 8)
def up(n: Nat) -> Real:
    return (real(n) + 1) * (real(n) + q) / ((2 * real(n) + q) * (2 * real(n) + q + 1))
@table(M + 2 * q + 8)
def dn(n: Nat) -> Real:
    return real(n) * (real(n) + q - 1) / ((2 * real(n) + q) * (2 * real(n) + q - 1))

# From three neighbouring moments of P, those of (1 - s) P, or of (s (1 - s) P' - p s P) / q.
def step(o: Nat, p: Nat, n: Nat, x: Real, y: Real, z: Real) -> Real:
    a = up(n) * (z - y)
    b = dn(n) * (x - y)
    return (n * a - (real(n) + q) * b - q * y + (real(q) + 1 - p) * (y + a + b)) / q if 4 < o + p else -(a + b)
@table(K, M + 2 * q + 4)
def W0(c: Nat, n: Nat) -> Real:
    return RU(c, n) if n < N else 0
@table(3, K, M + 2 * q + 3)
def W1(o: Nat, c: Nat, n: Nat) -> Real:
    return step(o, 4, n, W0(c, n - 1), W0(c, n), W0(c, n + 1))
@table(3, K, M + 2 * q + 2)
def W2(o: Nat, c: Nat, n: Nat) -> Real:
    return step(o, 3, n, W1(o, c, n - 1), W1(o, c, n), W1(o, c, n + 1))
@table(3, K, M + 2 * q + 1)
def W3(o: Nat, c: Nat, n: Nat) -> Real:
    return step(o, 2, n, W2(o, c, n - 1), W2(o, c, n), W2(o, c, n + 1))
@table(3, K, M + 2 * q)
def W4(o: Nat, c: Nat, n: Nat) -> Real:
    return step(o, 1, n, W3(o, c, n - 1), W3(o, c, n), W3(o, c, n + 1))

# The band of the matrix of s^p.
@table(2 * q + 1, M + 2 * q + 1, 4 * q + 1)
def SP(p: Nat, n: Nat, d: Nat) -> Real:
    return 1 if p == 0 else 0 if M + 2 * q <= n + p else (
        (dn(n) * SP(p - 1, n - 1, d) if d + 1 < 2 * p else 0)
        + ((1 - up(n) - dn(n)) * SP(p - 1, n, d - 1) if 1 <= d and d < 2 * p else 0)
        + (up(n) * SP(p - 1, n + 1, d - 2) if 2 <= d and d <= 2 * p else 0))

# The moments of the four operators 1, r d/dr, (r d/dr)^2 and -r - EL r^2 applied to each radial function.
@table(4, K, M)
def XG(o: Nat, c: Nat, n: Nat) -> Real:
    return W4(o, c, n) if o < 3 else -Rad * (sum(SP(q, n, d) * W4(0, c, n + d - q) for d in range(2 * q + 1))
        + EL * Rad * sum(SP(2 * q, n, d) * W4(0, c, n + d - 2 * q) for d in range(2 * (2 * q) + 1)))
@table(K, M)
def GW(c: Nat, n: Nat) -> Real:
    return (2 * real(n) + q) * XG(0, c, n)
# Their matrix elements, and the norms of what leaves the span.
@table(4, K, K)
def PH(o: Nat, i: Nat, c: Nat) -> Real:
    return sum(XG(o, c, n) * GW(i, n) for n in range(M)) if c <= i else 0
@table(4, K, K)
def PG(o: Nat, i: Nat, c: Nat) -> Real:
    return (PH(o, i, c) if c <= i else -PH(1, c, i) - PH(0, c, i) if o == 1
        else PH(2, c, i) + 2 * PH(1, c, i) + PH(0, c, i) if o == 2 else PH(o, c, i))
@table(4, K)
def EG(o: Nat, c: Nat) -> Real:
    return sqrt(sum(XG(o, c, n) * ((2 * real(n) + q) * XG(o, c, n)) for n in range(M))
        + sum(PG(o, i, c) * (sum(PG(o, k, c) * PG(0, i, k) for k in range(K)) - 2 * PG(o, i, c)) for i in range(K)))

# The same from each block into the whole radial basis, and into the block itself.
@table(NB, 4, K, K)
def PY(b: Nat, o: Nat, k: Nat, i: Nat) -> Real:
    return sum(CB(b, k, c) * PG(o, i, c) for c in range(K)) if k < rank(b) else 0
@table(NB, 4, K)
def EY(b: Nat, o: Nat, k: Nat) -> Real:
    return sum(abs(CB(b, k, c)) * EG(o, c) for c in range(K)) if k < rank(b) else 0
@table(NB, 4, K, K)
def PB(b: Nat, o: Nat, k: Nat, i: Nat) -> Real:
    return sum(CB(b, i, c) * PY(b, o, k, c) for c in range(K)) if k < rank(b) and i < rank(b) else 0
@table(NB, 4, K)
def EB(b: Nat, o: Nat, k: Nat) -> Real:
    return EY(b, o, k) + sqrt(1.01 * sum((PY(b, o, k, c) - sum(PB(b, o, k, i) * CB(b, i, c) for i in range(rank(b)))) ** 2
        for c in range(K))) if k < rank(b) else 0

assert psd(K, lambda i, k: (1.01 if i == k else 0) - PG(0, k, i))
assert all(psd(rank(b), lambda i, k: (1.01 if i == k else 0) - PB(b, 0, i, k)) for b in range(NB))
assert all(blk(h) < NB for h in range(H + 2))

# The kinetic energy's angular matrix elements.
root3 = sqrt(3)
@table(4, 3, 3)
def Cc(s: Nat, i: Nat, k: Nat) -> Real:
    e = 1 if s == 0 or s == 3 else -1
    return ((g1 - 2 * e * g2 if i == 1 else -(g1 + e * g2) / 2) if i + k == 2
        else -root3 * (g2 + (g3 if i + s // 2 * 2 == 2 else -g3)) / 2 if i == k
        else e * root3 * g3 if i + k + s % 2 * 2 == 3 else 0)
def kap(i: Nat, l: Real, m: Real) -> Real:
    return -((l - m + 1) * (l - m + 2)) if i == 0 else (l + 1 - m) * (l + 1 + m) if i == 1 else -((l + m + 1) * (l + m + 2))
def ang(t: Nat, l: Real, m: Real, i: Nat, k: Nat) -> Real:
    return -(kap(i, l, m) * kap(k, l + 1, m + i - 1) / (2 * l + 3) if t == 0
        else kap(i, l, m) / (2 * l + 3) + kap(k, l - 1, m + i - 1) / (2 * l - 1) if t == 1 else 1 / (2 * l - 1)) / (2 * l + 1) / 2
@table(H + 2, 4 * H + 5)
def nr(h: Nat, j: Nat) -> Real:
    return sqrt((4 * real(h) + 1) * factorial(j) * factorial(4 * h - j))
def Tc(t: Nat, h: Nat, j: Nat, d: Nat) -> Real:
    return sum(Cc((j + 2 * h) % 4, i, k) * ang(t, 2 * real(h), real(j) - 2 * real(h), i, k) if i + k == d else 0
        for i in range(3) for k in range(3))
def TT(t: Nat, h: Nat, j: Nat, d: Nat) -> Real:
    return (nr(h + t - 1, j + 2 * t - d) / nr(h, j) * Tc(t, h + t - 1, j + 2 * t - d, d)
        if 1 <= h + t and d <= j + 2 * t and j + 2 * t - d <= 4 * (h + t - 1) else 0)

# ======================================================================================================================
# Unpacking the coefficients A, which again needn't be trusted. The equation at level h + 1 predicts level h, and the
# data only corrects the last few bits. The rows z of a level are solved for from the largest |m| inwards.
# ======================================================================================================================
def bisect(k: Nat, p: Nat, lo: Nat) -> Nat:
    m = min(lo + 2 ** (k - 1), H - 1)
    return lo if k == 0 else bisect(k - 1, p, lo if p < off(m) else m)
@table(off(H) // 1024)
def owner(p: Nat) -> Nat:
    return bisect(12, p * 1024, 0)
def rowOf(h: Nat, j: Nat) -> Nat:
    return 2 * j if j <= 2 * h else 2 * (4 * h - j) + 1
def orderOf(h: Nat, z: Nat) -> Nat:
    return z // 2 if z % 2 == 0 else 4 * h - z // 2

# The eigenvectors of r d/dr + 1/2 in each block, by Newton's method from a rough guess. Rows 2p and 2p + 1 are a pair.
def guess(p: Nat) -> Nat: ...
def guessBits(b: Nat) -> Nat: ...
@table(NB)
def guessAt(b: Nat) -> Nat:
    return sum(rank(i) * rank(i) for i in range(b))
def mate(i: Nat) -> Nat:
    return i + 1 - i % 2 * 2
@table(NB, K, K)
def EW0(b: Nat, i: Nat, k: Nat) -> Real:
    p = guessAt(b) + i * rank(b) + k
    return sum(guess(p + t * size(7)) * 256 ** t for t in range(4)) / pw(guessBits(b)) - 1 if max(i, k) < rank(b) else 0
@table(NB, K, K)
def dilation(b: Nat, i: Nat, k: Nat) -> Real:
    return short((PB(b, 1, k, i) - PB(b, 1, i, k)) / 2, 52 * chunks(b) + 70) if max(i, k) < rank(b) else 0
@table(NB, K, K)
def ET0(b: Nat, i: Nat, k: Nat) -> Real:
    return short(sum(EW0(b, i, m) * dilation(b, k, m) for m in range(rank(b))), 52 * ((chunks(b) + 16) // 16) + 70) if max(i, k) < rank(b) else 0
@table(NB, K, K)
def ES0(b: Nat, i: Nat, k: Nat) -> Real:
    return (0 if rank(b) <= max(i, k) else sum(ET0(b, i, m) * EW0(b, k, m) for m in range(rank(b))) if i < k
        else (1 if i == k else 0) - sum(EW0(b, i, m) * EW0(b, k, m) for m in range(rank(b))))
@table(NB, K)
def omega0(b: Nat, i: Nat) -> Real:
    e = i // 2 * 2
    return (2 if i == e else -2) * ES0(b, e, e + 1) / (2 - ES0(b, e, e) - ES0(b, e + 1, e + 1)) if i < rank(b) else 0
def EF0(b: Nat, i: Nat, k: Nat) -> Real:
    return (ES0(b, i, k) if i < k else -ES0(b, k, i)) + omega0(b, i) * ES0(b, max(mate(i), k), min(mate(i), k))
@table(NB, K, K)
def EN0(b: Nat, i: Nat, k: Nat) -> Real:
    return (0 if rank(b) <= max(i, k) else ES0(b, max(i, k), min(i, k)) / 2 if i // 2 == k // 2
        else (omega0(b, i) * EF0(b, mate(i), k) - omega0(b, k) * EF0(b, i, mate(k))) / (omega0(b, k) ** 2 - omega0(b, i) ** 2))
@table(NB, K, K)
def EW1(b: Nat, i: Nat, k: Nat) -> Real:
    return exact(EW0(b, i, k) + sum(EN0(b, i, m) * EW0(b, m, k) for m in range(rank(b))), 2, (chunks(b) + 16) // 16) if max(i, k) < rank(b) else 0
# Left out here: 81 repetitive lines, which define ET1, ES1, omega1, EF1, EN1, EW2, ET2, ES2, omega2, EF2, EN2, EW3 and more.

@table(NB, K // 2)
def omega(b: Nat, p: Nat) -> Real:
    return exact(sum(EW5(b, 2 * p + 1, k) * sum(EW5(b, 2 * p, m) * dilation(b, k, m) for m in range(rank(b))) for k in range(rank(b))),
        16, chunks(b) + 1) if 2 * p < rank(b) else 0
@table(NB, K, K)
def vector(b: Nat, k: Nat, i: Nat) -> Real:
    return EW5(b, i, k)
@table(NB, K, K)
def potential(b: Nat, i: Nat, k: Nat) -> Real:
    return rounded(PB(b, 3, i, k), 24, rowBits(b, k) + 8) if k <= i and i < rank(b) else 0
# Into the eigenvectors of block b: its functions (c = 0) and the potential times them (1), and the same for block b + 1 (2, 3).
@table(NB, K, K)
def linkPotential(b: Nat, k: Nat, i: Nat) -> Real:
    return 0 if NB <= b + 1 else 0 if rank(b + 1) <= k or rank(b) <= i else sum(link(b + 1, k, m) * potential(b, max(i, m), min(i, m)) for m in range(rank(b)))
def coreRow(b: Nat, c: Nat, p: Nat) -> Nat:
    return (4 * b + c + p // rank(b)) * K + p % rank(b)
@table(NB * 4 * K, K)
def core(p: Nat, k: Nat) -> Real:
    b = p // K // 4
    c = p // K % 4
    i = p % K
    return 0 if NB <= b + c // 2 else 0 if rank(b + c // 2) <= k or rank(b) <= i else rounded(EW5(b, i, k) if c == 0 else sum(
        EW5(b, i, m) * (potential(b, max(k, m), min(k, m)) if c == 1 else link(b + 1, k, m) if c == 2 else linkPotential(b, k, m)) for m in range(rank(b))),
        2 + c % 2 * 22, rowBits(b + c // 2, k) + 12)

# Term e = 4t + (0, 1, 2, 3) of the equation for row z comes from level h + t. Term 0 is the unknown itself.
def diagonal(z: Nat, e: Nat) -> Nat:
    return z // 2 % 2 * 2 + 1 if e % 4 == 3 else e % 4 * 2 if z % 2 == 0 else 4 - e % 4 * 2
def termOrder(h: Nat, z: Nat, e: Nat) -> Nat:
    return min(orderOf(h + 1, z) + e // 4 * 2 - diagonal(z, e), 4 * (h + e // 4))
def back(z: Nat) -> Nat:
    return (z // 2 + z) % 2 * 4 + 1
def element(h: Nat, z: Nat, e: Nat) -> Real:
    return TT(e // 4, h + 1, orderOf(h + 1, z), diagonal(z, e)) * quantum(h + e // 4)
@table(H, 4 * H, 4)
def sweep(h: Nat, z: Nat, e: Nat) -> Real:
    return -(1 if e == 0 else element(h, z, e)) / element(h, z, 0) if z <= 4 * h else 0
@table(H, 4 * H)
def gain(h: Nat, z: Nat) -> Nat:
    return search(abs(sweep(h, z, 0)) * quantum(h) + 0.4987, 0, 1024, 11)
# How much the balls grow along a level, which says how many extra bits each row needs.
@table(H, 4 * H)
def growth(h: Nat, z: Nat) -> Real:
    return 1 if z == 0 else 1 + abs(sweep(h, z, 1)) * growth(h, z - 4) + abs(sweep(h, z, 2)) * growth(h, z - 8) + abs(sweep(h, z, 3)) * growth(h, z - 1 - back(z))
@table(H, 4 * H)
def spare(h: Nat, z: Nat) -> Nat:
    return 80 + logarithm(12, sum(growth(h, 4 * h - n) for n in range(4)) / growth(h, z), 0) if z <= 4 * h else 0
def trim(x: Real, h: Nat, z: Nat) -> Real:
    return short(x, spare(h, z) + levelBits(h))
@table(H, 4 * H, 12)
def angular(h: Nat, z: Nat, e: Nat) -> Real:
    return trim(sweep(h, z, 0) * quantum(h + 1) if e == 0 else sweep(h, z, e) if e < 4 else sweep(h, z, 0) * element(h, z, e), h, z) if z <= 4 * h else 0
# On a pair of eigenvectors r d/dr + 1/2 is i omega, so the radial factors of the terms are complex numbers (a + i b) / (u + i v).
@table(H, K, 3, 2)
def factor(h: Nat, i: Nat, t: Nat, c: Nat) -> Real:
    w = omega(blk(h), i // 2)
    x = 2 * h + 2.5
    a = 1 if t == 0 else -(w * w + x * x) if t == 1 else x * (x + 2) - w * w
    b = w * (2 * x + 2) if t == 2 else 0
    u = x * (x - 2) - w * w
    v = w * (2 - 2 * x)
    return trim((a * u + b * v if c == 0 else a * v - b * u if i % 2 == 0 else b * u - a * v) / (u * u + v * v), h, 0) if i < rank(blk(h)) else 0
def four(h: Nat, z: Nat, e: Nat, a: Real, b: Real, c: Real, d: Real) -> Real:
    return angular(h, z, e) * a + angular(h, z, e + 1) * b + angular(h, z, e + 2) * c + angular(h, z, e + 3) * d
def three(h: Nat, z: Nat, i: Nat, k: Nat, a: Real, b: Real, c: Real) -> Real:
    n = (i + k) % 2
    return factor(h, i, 0, n) * (angular(h, z, 0) * a) + factor(h, i, 1, n) * b + factor(h, i, 2, n) * c
def both(h: Nat, z: Nat, a: Real, b: Real) -> Real:
    return short(a + b, spare(h, z))

# The corrections, plus a constant, from an entropy code (rANS) whose statistics depend on the row and the column.
def coded(p: Nat) -> Nat: ...
def extra(p: Nat) -> Nat: ...
def frequency(c: Nat, s: Nat) -> Nat: ...
def gainClass(x: Nat) -> Nat: ...
def columnClass(h: Nat, p: Nat) -> Nat: ...
@table(size(8), 16385)
def cumulative(c: Nat, s: Nat) -> Nat:
    return 0 if s == 0 else cumulative(c, s - 1) + frequency(c, s - 1)
def context(p: Nat) -> Nat:
    h = owner(p // 1024)
    x = p - off(h)
    n = rank(blk(h))
    return min(gainClass(gain(h, x // n)) + columnClass(h, x % n // 2) - 64, size(8) - 1) if x // n <= 4 * h else 0
def symbol(n: Nat, c: Nat, x: Nat, lo: Nat, bit: Nat) -> Nat:
    return lo if n == 0 else symbol(n - 1, c, x, lo if x < cumulative(c, lo + bit) else lo + bit, bit // 2)
def refill(n: Nat, x: Nat, p: Nat) -> Nat:
    return x * 16777216 + p if n == 0 else refill(n - 1, x * 256 + coded(p), p + 1) if x < 4294967296 else x * 16777216 + p
def advance(c: Nat, v: Nat) -> Nat:
    x = v // 16777216 % 16777216
    s = symbol(14, c, x, 0, 8192)
    return refill(3, (cumulative(c, s + 1) - cumulative(c, s)) * (v // 281474976710656) + x - cumulative(c, s), v % 16777216)
@table(off(H))
def state(p: Nat) -> Nat:
    return refill(5, 0, 0) if p == 0 else advance(context(p - 1), state(p - 1))
def correction(h: Nat, p: Nat, x: Real) -> Nat:
    a = off(h) + p
    return symbol(14, context(a), state(a) // 16777216 % 16777216, 0, 8192) + 16384 * (extra(a) if h < 20 else 8192)
def nearest(x: Real, n: Nat) -> Real:
    return whole(x, n)
def solved(h: Nat, p: Nat, x: Real, a: Real, b: Real, c: Real) -> Real:
    z = p // rank(blk(h))
    y = x + angular(h, z, 1) * a + angular(h, z, 2) * b + angular(h, z, 3) * c
    return short(y + (real(8 * correction(h, p, y)) - 1073807360), spare(h, z))

# For each level: X has the two levels above it in eigenvectors, R is the right-hand side, Z the solution, and A its coefficients.
zero = real(0)
def oddBack(p: Nat, n: Nat) -> Nat:
    return back(p // n) * n + n - 1
def nothing(j: Nat, i: Nat) -> Real:
    return 0
def part317(z: Nat, i: Nat, k: Nat) -> Real:
    return three(317, z, i, k, nothing(orderOf(318, z), 4 + k), four(317, z, 4, nothing(termOrder(317, z, 4), k), nothing(termOrder(317, z, 5), k), nothing(termOrder(317, z, 6), k), nothing(termOrder(317, z, 7), k)), four(317, z, 8, nothing(termOrder(317, z, 8), k), nothing(termOrder(317, z, 9), k), nothing(termOrder(317, z, 10), k), nothing(termOrder(317, z, 11), k)))
@table(1269, 4)
def R317(z: Nat, i: Nat) -> Real:
    return both(317, z, part317(z, i, i), part317(z, i, mate(i)))
@table(5076)
def Z317(p: Nat) -> Real:
    return solved(317, 0, R317(0, 0), zero, zero, zero) if p == 0 else solved(317, p, R317(p // 4, p % 4),
        Z317(p - 16), Z317(p - 32), Z317(p - 1 - oddBack(p, 4)))
def sumA317(i: Nat, p: Nat, k: Nat) -> Real:
    return 0 if i == 0 else Z317(p + (i - 1)) * vector(11, k, i - 1) + sumA317(i - 1, p, k)
@table(1269, 4)
def A317(j: Nat, k: Nat) -> Real:
    return nearest(sumA317(4, rowOf(317, j) * 4, k), width(317, k))
def sumX11_317(k: Nat, j: Nat, p: Nat) -> Real:
    return 0 if k == 0 else A317(j, k - 1) * core(p, k - 1) + sumX11_317(k - 1, j, p)
@table(1269, 8)
def X11_317(j: Nat, p: Nat) -> Real:
    return sumX11_317(4, j, coreRow(11, 0, p))
def part316(z: Nat, i: Nat, k: Nat) -> Real:
    return three(316, z, i, k, X11_317(orderOf(317, z), 4 + k), four(316, z, 4, X11_317(termOrder(316, z, 4), k), X11_317(termOrder(316, z, 5), k), X11_317(termOrder(316, z, 6), k), X11_317(termOrder(316, z, 7), k)), four(316, z, 8, nothing(termOrder(316, z, 8), k), nothing(termOrder(316, z, 9), k), nothing(termOrder(316, z, 10), k), nothing(termOrder(316, z, 11), k)))
# Left out here: 6071 repetitive lines, which define R316, Z316, sumA316, A316, sumX11_316, X11_316, part315, R315, Z315, sumA315, A315, sumX11_315 and more.

def pick0(y: Nat, j: Nat, k: Nat) -> Real:
    return ((((A0(j, k) if y < 1 else A1(j, k)) if y < 2 else (A2(j, k) if y < 3 else A3(j, k))) if y < 4 else ((A4(j, k) if y < 5 else A5(j, k)) if y < 6 else (A6(j, k) if y < 7 else A7(j, k)))) if y < 8 else (((A8(j, k) if y < 9 else A9(j, k)) if y < 10 else (A10(j, k) if y < 11 else A11(j, k))) if y < 12 else ((A12(j, k) if y < 13 else A13(j, k)) if y < 14 else (A14(j, k) if y < 15 else A15(j, k)))))
# Left out here: 36 repetitive lines, which define pick16, pick32, pick48, pick64, pick80, pick96, pick112, pick128, pick144, pick160, pick176, pick192 and more.

def pick304(y: Nat, j: Nat, k: Nat) -> Real:
    return (((A304(j, k) if y < 305 else (A305(j, k) if y < 306 else A306(j, k))) if y < 307 else ((A307(j, k) if y < 308 else A308(j, k)) if y < 309 else (A309(j, k) if y < 310 else A310(j, k)))) if y < 311 else ((A311(j, k) if y < 312 else (A312(j, k) if y < 313 else A313(j, k))) if y < 314 else ((A314(j, k) if y < 315 else A315(j, k)) if y < 316 else (A316(j, k) if y < 317 else A317(j, k)))))
@table(off(H))
def A(p: Nat) -> Real:
    y = owner(p // 1024)
    j = min((p - off(y)) // rank(blk(y)), 4 * y)
    k = (p - off(y)) % rank(blk(y))
    return ((((pick0(y, j, k) if y < 16 else pick16(y, j, k)) if y < 32 else (pick32(y, j, k) if y < 48 else (pick48(y, j, k) if y < 64 else pick64(y, j, k)))) if y < 80 else ((pick80(y, j, k) if y < 96 else pick96(y, j, k)) if y < 112 else (pick112(y, j, k) if y < 128 else (pick128(y, j, k) if y < 144 else pick144(y, j, k))))) if y < 160 else (((pick160(y, j, k) if y < 176 else pick176(y, j, k)) if y < 192 else (pick192(y, j, k) if y < 208 else (pick208(y, j, k) if y < 224 else pick224(y, j, k)))) if y < 240 else ((pick240(y, j, k) if y < 256 else pick256(y, j, k)) if y < 272 else (pick272(y, j, k) if y < 288 else (pick288(y, j, k) if y < 304 else pick304(y, j, k))))))

# ======================================================================================================================
# The facts, continued.
# ======================================================================================================================

# The residual at level h has four sources t: the kinetic energy from h - 1, h and h + 1, and the potential.
def src(h: Nat, t: Nat) -> Nat:
    return h + t - 1 if t < 3 else h
def count(h: Nat) -> Nat:
    return rank(blk(h)) if h < H else 0
@table(H + 1, 4, 4)
def mixing(h: Nat, t: Nat, o: Nat) -> Real:
    l = 2 * real(h + t - 1)
    a = -l - 2 if t == 0 else l + 1 if t == 1 else l - 1
    b = l + 1 if t == 2 else -l
    return (a * b if o == 0 else a + b if o == 1 else 1 if o == 2 else real(0)) if t < 3 else 1 if o == 3 else real(0)
# The residual is expanded in the level's own block if its neighbours share it, and otherwise in the whole basis.
def own(h: Nat) -> Nat:
    return 1 if blk(h - 1) == blk(h) and blk(h + 1) == blk(h) else 0
def outs(h: Nat) -> Nat:
    return rank(blk(h)) if own(h) == 1 else K
# Adding and subtracting `big` changes nothing, except that it drops digits that aren't needed.
def PL(h: Nat, t: Nat, k: Nat, i: Nat) -> Real:
    big = wide(src(h, t), k) * wide(h, i if own(h) == 1 else 0)
    return sum(mixing(h, t, o) * (PB(blk(h), o, k, i) if own(h) == 1 else PY(blk(src(h, t)), o, k, i)) for o in range(4)) + big - big
def EE(h: Nat, t: Nat, k: Nat) -> Real:
    return sum(abs(mixing(h, t, o)) * (EB(blk(h), o, k) if own(h) == 1 else EY(blk(src(h, t)), o, k)) for o in range(4))

# The level's part of <f, (H - EL) f>, provided that its weighted squared residual is within its budget.
@table(H + 1)
def level(h: Nat) -> Real:
    @table(4, outs(h), K)
    def P(t: Nat, i: Nat, k: Nat) -> Real:
        return PL(h, t, k, i) if k < count(src(h, t)) else 0
    @table(4, K)
    def e(t: Nat, k: Nat) -> Real:
        return EE(h, t, k) if k < count(src(h, t)) else 0
    @table(4, outs(h), 4 * h + 5)
    def U(t: Nat, i: Nat, j: Nat) -> Real:
        p = off(src(h, t)) + j * rank(blk(src(h, t)))
        return scale(src(h, t), j) * sum(A(p + k) * P(t, i, k) for k in range(count(src(h, t)))) if j <= 4 * src(h, t) else 0
    @table(4, 4 * h + 5)
    def Ue(t: Nat, j: Nat) -> Real:
        p = off(src(h, t)) + j * rank(blk(src(h, t)))
        return abs(scale(src(h, t), j)) * sum(abs(A(p + k)) * e(t, k) for k in range(count(src(h, t)))) if j <= 4 * src(h, t) else 0
    @table(4 * h + 1, 3, 5)
    def T(j: Nat, t: Nat, d: Nat) -> Real:
        return TT(t, h, j, d) + wide(h - 1, 0) * wide(h, 0) / 1073741824 - wide(h - 1, 0) * wide(h, 0) / 1073741824
    @table(4 * h + 1, outs(h))
    def y(j: Nat, i: Nat) -> Real:
        return U(3, i, j) + sum(T(j, t, d) * U(t, i, j + 2 * t - d) for t in range(3) for d in range(5))
    def w(j: Nat, i: Nat) -> Real:
        p = off(h) + j * rank(blk(h))
        return (A(p + i) if h < H else 0) if own(h) == 1 else sum(A(p + k) * CB(blk(h), k, i) for k in range(count(h)))
    square = (64 if h == 0 else 16 / 15 / (2 * real(h) * (2 * real(h) + 1))) * sum(
        (sqrt(1.01 * sum(y(j, i) ** 2 for i in range(outs(h))))
         + (Ue(3, j) + sum(abs(T(j, t, d)) * Ue(t, j + 2 * t - d) for t in range(3) for d in range(5)))) ** 2 for j in range(4 * h + 1))
    return sum(scale(h, j) * sum(w(j, i) * y(j, i) for i in range(outs(h))) for j in range(4 * h + 1)) if square < budget(h) else 1000

energy = sum(level(h) for h in range(H + 1))

# The norm of the trial function's s wave.
@table(K)
def swave(c: Nat) -> Real:
    return scale(0, 0) * sum(A(off(0) + k) * CB(blk(0), k, c) for k in range(count(0)))
@table(M + 2 * q)
def smom(n: Nat) -> Real:
    return sum(swave(c) * W4(0, c, n) for c in range(K))
snorm = Rad * Rad * sum(sum(SP(2 * q, n, d) * smom(n + d - 2 * q) for d in range(2 * (2 * q) + 1)) * ((2 * real(n) + q) * smom(n)) for n in range(M))

assert all(level(h) < 1000 for h in range(H + 1))
assert sum(budget(h) for h in range(H + 1)) < sigma * energy
assert energy < (EU - EL) * snorm
```

The certificate's arrays, by value or by size: size = [1377, 322, 12, 318, 840857, 1024, 481, 227436, 44]; rank = [322, 232, 172, 132, 102, 78, 58, 42, 30, 18, 8, 4]; blk: 320; budgets: 319; levelBits: 320; width: 320 × 322; chunks = [10, 8, 6, 5, 5, 4, 3, 3, 2, 2, 1, 1]; stageAt = [0, 443394, 518098, 558002, 580706, 594170, 602126, 606650, 609086, 610346, 610886, 611030, 611062]; cutAt = [399, 798, 1377]; termsAt = [0, 200, 295]; termAt: 296; termShift: 296; rowBits: 12 × 322; byteCount: 840857; topByte: 840857; lowBytes: 6644778; quantum: 320; off: 320; guessBits = [26, 22, 20, 18, 17, 16, 15, 14, 13, 12, 12, 11]; guess: 909744; extra: 261120; coded: 8930135; frequency: 44 × 16384; gainClass: 2048; columnClass: 318 × 161.

## Proof

Comments that start with `-->` or `/->` are Lean's own output: what is new in the first goal and its hypotheses before the next tactic, apart from very long entries. In them, … is a subterm that hasn't changed since that goal or hypothesis was last shown.

```lean
noncomputable section
namespace Hole
open Set Filter Topology Real

/-! ## Spherical coordinates -/

def dir (p : ℝ × ℝ) : Space := !₂[sin p.1 * cos p.2, sin p.1 * sin p.2, cos p.1]
def μθ : Measure ℝ := (volume.restrict (Ioo 0 π)).withDensity fun t => .ofReal (sin t)
abbrev μφ : Measure ℝ := volume.restrict (Ioo (-π) π)
abbrev μS : Measure (ℝ × ℝ) := μθ.prod μφ
abbrev μr : Measure ℝ := (volume.restrict (Ioi 0)).withDensity fun r => .ofReal (r ^ 2)

instance : IsFiniteMeasure μθ :=
  isFiniteMeasure_withDensity_ofReal
    ((continuous_sin.integrableOn_Icc (a := 0) (b := π)).mono_set Ioo_subset_Icc_self).2

@[fun_prop] lemma continuous_dir : Continuous dir := by unfold dir; /-> ⊢ Continuous fun p => !₂[sin p.1 * cos p.2, sin p.1 * sin p.2, cos p.1] -/ fun_prop

lemma norm_sq (x : Space) : ‖x‖ ^ 2 = x 0 ^ 2 + x 1 ^ 2 + x 2 ^ 2 := by
  simp [EuclideanSpace.norm_sq_eq, Fin.sum_univ_three]

@[simp] lemma norm_dir (p) : ‖dir p‖ = 1 := by
  rw [← sq_eq_sq₀ (norm_nonneg _) zero_le_one, norm_sq]
  --> ⊢ (dir p).ofLp 0 ^ 2 + (dir p).ofLp 1 ^ 2 + (dir p).ofLp 2 ^ 2 = 1 ^ 2
  simp [dir]
  --> ⊢ (sin p.1 * cos p.2) ^ 2 + (sin p.1 * sin p.2) ^ 2 + cos p.1 ^ 2 = 1
  nlinarith [sin_sq_add_cos_sq p.1, sin_sq_add_cos_sq p.2]

lemma norm_ray {r : ℝ} (h : 0 < r) (p) : ‖r • dir p‖ = r := by simp [norm_smul, h.le]
lemma ray_ne {r : ℝ} (h : 0 < r) (p) : r • dir p ≠ 0 := by
  rw [← norm_pos_iff, norm_ray h]; /-> ⊢ 0 < r -/ exact h

lemma lpolar2 (f : ℝ → ℝ → ENNReal) (hf : Measurable fun p : ℝ × ℝ => f p.1 p.2) :
    ∫⁻ x, ∫⁻ y, f x y = ∫⁻ r in Ioi 0, .ofReal r * ∫⁻ t, f (r * cos t) (r * sin t) ∂μφ := …  -- left out, as it's much like another proof

lemma lcart (f : Space → ENNReal) (hf : Measurable f) :
    ∫⁻ x, f x = ∫⁻ z, ∫⁻ x, ∫⁻ y, f !₂[x, y, z] := by
  have h1 := (PiLp.volume_preserving_toLp (Fin 3)).comp
    ((volume_preserving_piFinSuccAbove (fun _ : Fin 3 => ℝ) 2).symm.comp
      ((MeasurePreserving.id (volume : Measure ℝ)).prod (volume_preserving_finTwoArrow ℝ).symm))
  --> h1 : MeasurePreserving (WithLp.toLp 2 ∘ ⇑(MeasurableEquiv.piFinSuccAbove (fun x => ℝ) 2).symm ∘ Prod.map id ⇑MeasurableEquiv.finTwoArrow.symm) (volume.prod volume) volume
  have h2 : MeasurePreserving (fun p : ℝ × ℝ × ℝ => (!₂[p.2.1, p.2.2, p.1] : Space))
      (volume.prod (volume.prod volume)) volume := by
    refine Eq.subst (motive := fun f => MeasurePreserving f _ _) ?_ h1
    --> ⊢ WithLp.toLp 2 ∘ ⇑(MeasurableEquiv.piFinSuccAbove (fun x => ℝ) 2).symm ∘ Prod.map id ⇑MeasurableEquiv.finTwoArrow.symm = fun p => !₂[p.2.1, p.2.2, p.1]
    ext p i
    --> p : ℝ × ℝ × ℝ;  i : Fin 3  ⊢ ((WithLp.toLp 2 ∘ …) p).ofLp i = !₂[p.2.1, p.2.2, p.1].ofLp i
    fin_cases i <;> rfl
  rw [← h2.lintegral_comp hf]
  --> ⊢ ∫⁻ (a : ℝ × ℝ × ℝ), f !₂[a.2.1, a.2.2, a.1] ∂volume.prod (volume.prod volume) = …
  refine (lintegral_prod _ (hf.comp h2.measurable).aemeasurable).trans ?_
  --> ⊢ ∫⁻ (x : ℝ), ∫⁻ (y : ℝ × ℝ), (f ∘ fun p => !₂[p.2.1, p.2.2, p.1]) (x, y) ∂volume.prod volume = …
  refine lintegral_congr fun z => lintegral_prod _ ?_
  --> z : ℝ  ⊢ AEMeasurable (fun y => (f ∘ fun p => !₂[p.2.1, p.2.2, p.1]) (z, y)) (volume.prod volume)
  exact (hf.comp (h2.measurable.comp measurable_prodMk_left)).aemeasurable

lemma lpolar (f : Space → ENNReal) (hf : Measurable f) :
    ∫⁻ x, f x = ∫⁻ p, f (p.1 • dir p.2) ∂μr.prod μS := by
  set F : ℝ → ℝ → ENNReal := fun z s => ∫⁻ t, f !₂[s * cos t, s * sin t, z] ∂μφ with hF
  have mF : Measurable fun p : ℝ × ℝ => F p.1 p.2 :=
    Measurable.lintegral_prod_right (hf.comp (Continuous.measurable (by fun_prop)))
  have h1 (z : ℝ) : ∫⁻ x, ∫⁻ y, f !₂[x, y, z] = ∫⁻ s, .ofReal s * F z s := by
    rw [lpolar2 _ (hf.comp (Continuous.measurable (by fun_prop)))]
    --> ⊢ ∫⁻ (r : ℝ) in Ioi 0, ENNReal.ofReal r * ∫⁻ (t : ℝ), f !₂[r * cos t, r * sin t, z] ∂μφ = …
    exact setLIntegral_eq_of_support_subset fun s hs => by simp at hs; /-> s : ℝ;  hs : 0 < s ∧ ¬∫⁻ (t : ℝ), f !₂[s * cos t, s * sin t, z] ∂μφ = 0  ⊢ s ∈ Ioi 0 -/ exact hs.1
  rw [lcart f hf]
  --> ⊢ ∫⁻ (z : ℝ) (x : ℝ) (y : ℝ), f !₂[x, y, z] = ∫⁻ (p : ℝ × ℝ × ℝ), f (p.1 • dir p.2) ∂μr.prod μS
  simp_rw [h1]
  --> ⊢ ∫⁻ (z : ℝ) (s : ℝ), ENNReal.ofReal s * F z s = ∫⁻ (p : ℝ × ℝ × ℝ), f (p.1 • dir p.2) ∂μr.prod μS
  rw [lpolar2 _ (measurable_snd.ennreal_ofReal.mul mF),
    lintegral_prod (fun p : ℝ × ℝ × ℝ => f (p.1 • dir p.2)) (hf.comp (Continuous.measurable (by fun_prop))).aemeasurable,
    lintegral_withDensity_eq_lintegral_mul_non_measurable _ (by fun_prop) (by simp)]
  --> ⊢ ∫⁻ (r : ℝ) in Ioi 0, ENNReal.ofReal r * ∫⁻ (t : ℝ), ENNReal.ofReal (r * sin t) * F (r * cos t) (r * sin t) ∂μφ = ∫⁻ (a : ℝ) in Ioi 0, ((fun r => ENNReal.ofReal (r ^ 2)) * fun x => ∫⁻ (y : ℝ × ℝ), f ((x, y).1 • dir (x, y).2) ∂μS) a ∂volume
  refine setLIntegral_congr_fun measurableSet_Ioi fun r (hr : 0 < r) => ?_
  --> r : ℝ;  hr : 0 < r
  --> ⊢ ENNReal.ofReal r * ∫⁻ (t : ℝ), ENNReal.ofReal (r * sin t) * F (r * cos t) (r * sin t) ∂μφ = ((fun r => ENNReal.ofReal (r ^ 2)) * fun x => ∫⁻ (y : ℝ × ℝ), f ((x, y).1 • dir (x, y).2) ∂μS) r
  simp only [Pi.mul_apply]
  --> ⊢ … = ENNReal.ofReal (r ^ 2) * ∫⁻ (y : ℝ × ℝ), f (r • dir y) ∂μS
  rw [lintegral_prod (fun p => f (r • dir p)) (hf.comp (Continuous.measurable (by fun_prop))).aemeasurable, μθ,
    lintegral_withDensity_eq_lintegral_mul_non_measurable _ (by fun_prop) (by simp)]
  --> ⊢ … = ENNReal.ofReal (r ^ 2) * ∫⁻ (a : ℝ) in Ioo 0 π, ((fun t => ENNReal.ofReal (sin t)) * fun x => ∫⁻ (y : ℝ), f (r • dir (x, y)) ∂μφ) a ∂volume
  simp_rw [sq, ENNReal.ofReal_mul hr.le, mul_assoc]
  --> ⊢ ENNReal.ofReal r * ∫⁻ (t : ℝ), ENNReal.ofReal r * (ENNReal.ofReal (sin t) * F (r * cos t) (r * sin t)) ∂μφ = ENNReal.ofReal r * (ENNReal.ofReal r * …)
  rw [lintegral_const_mul' _ _ (by simp), ← lintegral_indicator measurableSet_Ioo,
    ← lintegral_indicator measurableSet_Ioo]
  --> ⊢ ENNReal.ofReal r * (ENNReal.ofReal r * ∫⁻ (a : ℝ), (Ioo (-π) π).indicator (fun a => ENNReal.ofReal (sin a) * F (r * cos a) (r * sin a)) a ∂volume) = ENNReal.ofReal r * (ENNReal.ofReal r * ∫⁻ (a : ℝ), (Ioo 0 π).indicator … a ∂volume)
  congr 3; ext t
  --> t : ℝ  ⊢ (Ioo (-π) π).indicator … t = (Ioo 0 π).indicator … t
  by_cases h : t ∈ Ioo 0 π
  --> h : t ∈ Ioo 0 π
  · rw [indicator_of_mem h, indicator_of_mem (show t ∈ Ioo (-π) π from ⟨by linarith [h.1, pi_pos], h.2⟩)]
    --> ⊢ ENNReal.ofReal (sin t) * F (r * cos t) (r * sin t) = … t
    simp only [Pi.mul_apply, hF]
    --> ⊢ ENNReal.ofReal (sin t) * ∫⁻ (t_1 : ℝ), f !₂[r * sin t * cos t_1, r * sin t * sin t_1, r * cos t] ∂μφ = ENNReal.ofReal (sin t) * ∫⁻ (y : ℝ), f (r • dir (t, y)) ∂μφ
    congr 2; ext u; congr 1; ext i; /-> u : ℝ;  i : Fin 3  ⊢ !₂[r * sin t * cos u, r * sin t * sin u, r * cos t].ofLp i = (r • dir (t, u)).ofLp i -/ fin_cases i <;> simp [dir, mul_assoc]
  --> h : t ∉ Ioo 0 π
  · rw [indicator_of_notMem h, indicator_apply_eq_zero]
    --> ⊢ t ∈ Ioo (-π) π → ENNReal.ofReal (sin t) * F (r * cos t) (r * sin t) = 0
    intro h'
    --> h' : t ∈ Ioo (-π) π
    have : sin t ≤ 0 := sin_nonpos_of_nonpos_of_neg_pi_le (not_lt.1 fun h0 => h ⟨h0, h'.2⟩) h'.1.le
    simp [this]

lemma polar_mp : MeasurePreserving (fun p : ℝ × ℝ × ℝ => p.1 • dir p.2) (μr.prod μS) volume := by
  have m : Measurable fun p : ℝ × ℝ × ℝ => p.1 • dir p.2 := Continuous.measurable (by fun_prop)
  exact ⟨m, Measure.ext_of_lintegral _ fun f hf => by rw [lintegral_map hf m, lpolar f hf]⟩

variable {E E' E'' : Type} [NormedAddCommGroup E] [NormedSpace ℝ E] [NormedAddCommGroup E']
  [NormedSpace ℝ E'] [NormedAddCommGroup E''] [NormedSpace ℝ E'']

lemma polar {f : Space → E} (hf : Integrable f) :
    IntegrableOn (fun r : ℝ => r ^ 2 • ∫ p, f (r • dir p) ∂μS) (Ioi 0) ∧
    ∫ x, f x = ∫ r : ℝ in Ioi 0, r ^ 2 • ∫ p, f (r • dir p) ∂μS := by
  have h := (polar_mp.integrable_comp hf.1).2 hf
  --> h : Integrable (f ∘ fun p => p.1 • dir p.2) (μr.prod μS)
  constructor
  --> ⊢ IntegrableOn (fun r => r ^ 2 • ∫ (p : ℝ × ℝ), f (r • dir p) ∂μS) (Ioi 0) volume
  · have := h.integral_prod_left
    --> this : Integrable (fun x => ∫ (y : ℝ × ℝ), (f ∘ fun p => p.1 • dir p.2) (x, y) ∂μS) μr
    rw [integrable_withDensity_iff_integrable_smul' (by fun_prop) (by simp)] at this
    --> this : Integrable (fun x => (ENNReal.ofReal (x ^ 2)).toReal • …) (volume.restrict (Ioi 0))
    simpa [sq_nonneg, IntegrableOn] using this
  --> ⊢ ∫ (x : Space), f x = ∫ (r : ℝ) in Ioi 0, r ^ 2 • ∫ (p : ℝ × ℝ), f (r • dir p) ∂μS
  · rw [← polar_mp.map_eq, integral_map polar_mp.aemeasurable (polar_mp.map_eq ▸ hf.1)]
    --> ⊢ ∫ (x : ℝ × ℝ × ℝ), f (x.1 • dir x.2) ∂μr.prod μS = …
    refine (integral_prod _ h).trans ?_
    --> ⊢ ∫ (x : ℝ), ∫ (y : ℝ × ℝ), (f ∘ fun p => p.1 • dir p.2) (x, y) ∂μS ∂μr = …
    rw [integral_withDensity_eq_integral_toReal_smul (by fun_prop) (by simp)]
    --> ⊢ ∫ (x : ℝ) in Ioi 0, (ENNReal.ofReal (x ^ 2)).toReal • … ∂volume = …
    simp [sq_nonneg]

lemma int_θ (f : ℝ → ℝ) : ∫ t, f t ∂μθ = ∫ t in 0..π, sin t * f t := by
  rw [μθ, integral_withDensity_eq_integral_toReal_smul (by fun_prop) (by simp),
    intervalIntegral.integral_of_le pi_pos.le, integral_Ioc_eq_integral_Ioo]
  exact setIntegral_congr_fun measurableSet_Ioo fun t ht => by
    simp [(sin_pos_of_mem_Ioo ht).le]

lemma mass_φ : μφ.real univ = 2 * π := by
  simp [pi_pos.le]; ring
lemma mass_S : μS.real univ = 4 * π := by
  have := int_θ fun _ => 1
  simp at this
  rw [← univ_prod_univ, measureReal_prod_prod, mass_φ, this]; ring

/-! ## Functions of compact support that may be singular at the origin -/

def dd (v : Space) (f : Space → E) (x : Space) : E := fderiv ℝ f x v
abbrev ee (a : Fin 3) : Space := EuclideanSpace.single a 1

lemma dd_expand (v : Space) (f : Space → E) (x) : dd v f x = ∑ a, v a • dd (ee a) f x := by
  have : v = ∑ a, v a • ee a := by ext i; /-> i : Fin 3  ⊢ v.ofLp i = (∑ a, v.ofLp a • ee a).ofLp i -/ fin_cases i <;> simp [Fin.sum_univ_three]
  conv_lhs => rw [this]
  --> ⊢ dd (∑ a, v.ofLp a • ee a) f x = ∑ a, v.ofLp a • dd (ee a) f x
  simp only [dd, map_sum, map_smul]

/-- At most a pole of order `p` at the origin. -/
structure Bd (p : ℕ) (f : Space → E) : Prop where
  cont : ∀ x ≠ 0, ContinuousAt f x
  bd : ∃ C, ∀ x ≠ 0, ‖x‖ ^ p * ‖f x‖ ≤ C
  supp : ∃ R, ∀ x ≠ 0, R ≤ ‖x‖ → f x = 0

lemma near {f g : Space → E} (h : ∀ x ≠ 0, f x = g x) {x} (hx : x ≠ 0) : f =ᶠ[𝓝 x] g :=
  (eventually_ne_nhds hx).mono h

variable {p p' n : ℕ} {f g : Space → E}

lemma Bd.congr (h : Bd p f) (e : ∀ x ≠ 0, f x = g x) : Bd p g :=
  ⟨fun x hx => (h.cont x hx).congr (near e hx), h.bd.imp fun _ H x hx => e x hx ▸ H x hx,
    h.supp.imp fun _ H x hx => e x hx ▸ H x hx⟩

lemma Bd.zero : Bd p fun _ => (0 : E) := ⟨fun _ _ => continuousAt_const, ⟨0, by simp⟩, ⟨0, by simp⟩⟩

lemma Bd.add (h : Bd p f) (k : Bd p g) : Bd p fun x => f x + g x := by
  obtain ⟨a, ⟨C, b⟩, R, c⟩ := h
  --> a : ∀ (x : Space), x ≠ 0 → ContinuousAt f x;  C : ℝ;  b : ∀ (x : Space), x ≠ 0 → ‖x‖ ^ p * ‖f x‖ ≤ C
  --> R : ℝ;  c : ∀ (x : Space), x ≠ 0 → R ≤ ‖x‖ → f x = 0
  obtain ⟨a', ⟨C', b'⟩, R', c'⟩ := k
  --> a' : ∀ (x : Space), x ≠ 0 → ContinuousAt g x;  C' : ℝ
  --> b' : ∀ (x : Space), x ≠ 0 → ‖x‖ ^ p * ‖g x‖ ≤ C';  R' : ℝ
  --> c' : ∀ (x : Space), x ≠ 0 → R' ≤ ‖x‖ → g x = 0
  refine ⟨fun x hx => (a x hx).add (a' x hx), ⟨C + C', fun x hx => ?_⟩, max R R', fun x hx h => ?_⟩
  --> x : Space;  hx : x ≠ 0  ⊢ ‖x‖ ^ p * ‖f x + g x‖ ≤ C + C'
  · grw [norm_add_le, mul_add, b x hx, b' x hx]
  --> x : Space;  hx : x ≠ 0;  h : max R R' ≤ ‖x‖  ⊢ f x + g x = 0
  · rw [c x hx (max_le_iff.1 h).1, c' x hx (max_le_iff.1 h).2, add_zero]

lemma Bd.sum {ι} (s : Finset ι) {f : ι → Space → E} (h : ∀ i, Bd p (f i)) :
    Bd p fun x => ∑ i ∈ s, f i x := by
  classical
  induction s using Finset.induction with
  --> ⊢ Bd p fun x => ∑ i ∈ ∅, f i x
  | empty => simpa using Bd.zero
  --> i : ι;  hi : i ∉ s;  ih : Bd p fun x => ∑ i ∈ s, f i x  ⊢ Bd p fun x => ∑ i ∈ insert i s, f i x
  | insert i s hi ih => simpa [hi] using (h i).add ih

lemma Bd.weight (h : Bd p f) {g : Space → E'} (c : ∀ x ≠ 0, ContinuousAt g x) (K : ℝ)
    (b : ∀ x ≠ 0, ‖x‖ ^ p' * ‖g x‖ ≤ K * ‖f x‖) : Bd (p + p') g := by
  obtain ⟨-, ⟨C, hC⟩, R, hR⟩ := h
  --> C : ℝ;  hC : ∀ (x : Space), x ≠ 0 → ‖x‖ ^ p * ‖f x‖ ≤ C;  R : ℝ
  --> hR : ∀ (x : Space), x ≠ 0 → R ≤ ‖x‖ → f x = 0
  refine ⟨c, ⟨|K| * C, fun x hx => ?_⟩, R, fun x hx h => ?_⟩
  --> x : Space;  hx : x ≠ 0  ⊢ ‖x‖ ^ (p + p') * ‖g x‖ ≤ |K| * C
  · grw [pow_add, mul_assoc, b x hx, mul_left_comm, ← hC x hx, ← le_abs_self K]
  --> x : Space;  hx : x ≠ 0;  h : R ≤ ‖x‖  ⊢ g x = 0
  · have := b x hx
    --> this : ‖x‖ ^ p' * ‖g x‖ ≤ K * ‖f x‖
    rw [hR x hx h, norm_zero, mul_zero] at this
    --> this : ‖x‖ ^ p' * ‖g x‖ ≤ 0
    exact norm_le_zero_iff.1 (nonpos_of_mul_nonpos_right this (by positivity))

lemma Bd.clm (h : Bd p f) (L : E →L[ℝ] E') : Bd p fun x => L (f x) :=
  h.weight (p' := 0) (fun x hx => L.continuous.continuousAt.comp (h.cont x hx)) ‖L‖
    fun x _ => by simpa using L.le_opNorm _

lemma Bd.smul (h : Bd p f) (c : ℝ) : Bd p fun x => c • f x := h.clm (c • .id ℝ E)

lemma Bd.bil (h : Bd p f) {g : Space → E'} (k : Bd p' g) (L : E →L[ℝ] E' →L[ℝ] E'') :
    Bd (p + p') fun x => L (f x) (g x) := by
  obtain ⟨C, hC⟩ := k.bd
  --> C : ℝ;  hC : ∀ (x : Space), x ≠ 0 → ‖x‖ ^ p' * ‖g x‖ ≤ C
  refine h.weight (fun x hx => ((h.clm L).cont x hx).clm_apply (k.cont x hx)) (‖L‖ * C) fun x hx => ?_
  --> x : Space;  hx : x ≠ 0  ⊢ ‖x‖ ^ p' * ‖(L (f x)) (g x)‖ ≤ ‖L‖ * C * ‖f x‖
  grw [L.le_opNorm₂, ← hC x hx]; /-> ⊢ ‖x‖ ^ p' * (‖L‖ * ‖f x‖ * ‖g x‖) ≤ ‖L‖ * (‖x‖ ^ p' * ‖g x‖) * ‖f x‖ -/ exact le_of_eq (by ring)

lemma Bd.mul {f g : Space → ℝ} (h : Bd p f) (k : Bd p' g) : Bd (p + p') fun x => f x * g x :=
  h.bil k (.mul ℝ ℝ)

lemma Bd.succ (h : Bd p f) : Bd (p + 1) f := by
  obtain ⟨R, hR⟩ := h.supp
  --> R : ℝ;  hR : ∀ (x : Space), x ≠ 0 → R ≤ ‖x‖ → f x = 0
  refine h.weight h.cont R fun x hx => ?_
  --> x : Space;  hx : x ≠ 0  ⊢ ‖x‖ ^ 1 * ‖f x‖ ≤ R * ‖f x‖
  rcases le_total R ‖x‖ with H | H
  --> H : R ≤ ‖x‖
  · simp [hR x hx H]
  --> H : ‖x‖ ≤ R
  · rw [pow_one]; /-> ⊢ ‖x‖ * ‖f x‖ ≤ R * ‖f x‖ -/ gcongr

lemma Bd.div {f : Space → ℝ} (h : Bd p f) : Bd (p + 1) fun x => f x / ‖x‖ :=
  h.weight (fun x hx => (h.cont x hx).div continuous_norm.continuousAt (by simpa)) 1 fun x hx => by
    --> ⊢ ‖x‖ ^ 1 * ‖f x / ‖x‖‖ ≤ 1 * ‖f x‖
    have : ‖x‖ ≠ 0 := by simpa
    simp [mul_div_cancel₀, this]

lemma Bd.div2 {f : Space → ℝ} (h : Bd p f) : Bd (p + 2) fun x => f x / ‖x‖ ^ 2 :=
  h.div.div.congr fun x _ => by ring

lemma ae_ne0 : ∀ᵐ x : Space, x ≠ 0 := Measure.ae_ne _ _

lemma int_congr (h : ∀ x ≠ 0, f x = g x) : ∫ x, f x = ∫ x, g x := integral_congr_ae (ae_ne0.mono h)

lemma Bd.int (h : Bd 2 f) : Integrable f := by
  obtain ⟨a, ⟨C, b⟩, R, c⟩ := h
  --> a : ∀ (x : Space), x ≠ 0 → ContinuousAt f x;  C : ℝ;  b : ∀ (x : Space), x ≠ 0 → ‖x‖ ^ 2 * ‖f x‖ ≤ C
  --> R : ℝ;  c : ∀ (x : Space), x ≠ 0 → R ≤ ‖x‖ → f x = 0
  have I : Integrable fun x : Space => (Iio R).indicator (fun r => C / r ^ 2) ‖x‖ := by
    rw [integrable_fun_norm_addHaar]
    --> ⊢ IntegrableOn (fun y => y ^ (Module.finrank ℝ Space - 1) • (Iio R).indicator (fun r => C / r ^ 2) y) (Ioi 0) volume
    refine IntegrableOn.congr_fun (f := (Ioo 0 R).indicator fun _ => C) ?_ (fun r (hr : 0 < r) => ?_) measurableSet_Ioi
    --> ⊢ IntegrableOn ((Ioo 0 R).indicator fun x => C) (Ioi 0) volume
    · exact ((integrableOn_const (by simp)).integrable_indicator measurableSet_Ioo).integrableOn
    --> r : ℝ;  hr : 0 < r
    --> ⊢ (Ioo 0 R).indicator (fun x => C) r = r ^ (Module.finrank ℝ Space - 1) • (Iio R).indicator (fun r => C / r ^ 2) r
    · simp [indicator, hr, mul_div_cancel₀, hr.ne']
  refine I.mono' ?_ (ae_ne0.mono fun x hx => ?_)
  --> ⊢ AEStronglyMeasurable f volume
  · have : ContinuousOn f {0}ᶜ := fun x hx => (a x hx).continuousWithinAt
    simpa using this.aestronglyMeasurable (μ := volume) (by simp)
  --> x : Space;  hx : x ≠ 0  ⊢ ‖f x‖ ≤ (Iio R).indicator (fun r => C / r ^ 2) ‖x‖
  · rcases le_or_gt R ‖x‖ with H | H
    --> H : R ≤ ‖x‖
    · simp [c x hx H, H]
    --> H : ‖x‖ < R
    · rw [indicator_of_mem (mem_Iio.2 H), le_div_iff₀' (by positivity)]; /-> ⊢ ‖x‖ ^ 2 * ‖f x‖ ≤ C -/ exact b x hx

/-- `n` derivatives, each of which raises the order of the pole by one. -/
def Reg : ℕ → ℕ → (Space → E) → Prop
  | 0, p, f => Bd p f
  | n + 1, p, f => Bd p f ∧ (∀ x ≠ 0, DifferentiableAt ℝ f x) ∧ ∀ v, Reg n (p + 1) (dd v f)

lemma Reg.b (h : Reg n p f) : Bd p f := by cases n; /-> h : Reg 0 p f -/ exacts [h, h.1]
lemma Reg.diff (h : Reg (n + 1) p f) : ∀ x ≠ 0, DifferentiableAt ℝ f x := h.2.1
lemma Reg.d (h : Reg (n + 1) p f) (v) : Reg n (p + 1) (dd v f) := h.2.2 v
lemma Reg.one (h : Reg (n + 1) p f) : Reg 1 p f := ⟨h.b, h.diff, fun v => (h.d v).b⟩

lemma dd_congr (e : ∀ x ≠ 0, f x = g x) (v) : ∀ x ≠ 0, dd v f x = dd v g x := fun x hx => by
  --> ⊢ dd v f x = dd v g x
  rw [dd, dd, (near e hx).fderiv_eq]

lemma Reg.congr (h : Reg n p f) (e : ∀ x ≠ 0, f x = g x) : Reg n p g := by
  induction n generalizing p f g with
  --> h : Reg 0 p f  ⊢ Reg 0 p g
  | zero => exact Bd.congr h e
  --> ih : ∀ {p : ℕ} {f g : Space → E}, Reg n p f → (∀ (x : Space), x ≠ 0 → f x = g x) → Reg n p g
  --> h : Reg (n + 1) p f  ⊢ Reg (n + 1) p g
  | succ n ih => exact ⟨h.b.congr e, fun x hx => (h.diff x hx).congr_of_eventuallyEq (near e hx).symm,
      fun v => ih (h.d v) (dd_congr e v)⟩

lemma dd_add {x} (h : DifferentiableAt ℝ f x) (k : DifferentiableAt ℝ g x) (v) :
    dd v (fun x => f x + g x) x = dd v f x + dd v g x := by simp [dd, fderiv_fun_add h k]

lemma Reg.add (h : Reg n p f) (k : Reg n p g) : Reg n p fun x => f x + g x := by
  induction n generalizing p f g with
  --> h : Reg 0 p f;  k : Reg 0 p g  ⊢ Reg 0 p fun x => f x + g x
  | zero => exact Bd.add h k
  --> ih : ∀ {p : ℕ} {f g : Space → E}, Reg n p f → Reg n p g → Reg n p fun x => f x + g x
  --> h : Reg (n + 1) p f;  k : Reg (n + 1) p g  ⊢ Reg (n + 1) p fun x => f x + g x
  | succ n ih => exact ⟨h.b.add k.b, fun x hx => (h.diff x hx).add (k.diff x hx),
      fun v => (ih (h.d v) (k.d v)).congr fun x hx => (dd_add (h.diff x hx) (k.diff x hx) v).symm⟩

lemma dd_clm {x} (h : DifferentiableAt ℝ f x) (L : E →L[ℝ] E') (v) :
    dd v (fun x => L (f x)) x = L (dd v f x) :=
  congrArg (· v) (L.hasFDerivAt.comp x h.hasFDerivAt).fderiv

lemma Reg.clm (h : Reg n p f) (L : E →L[ℝ] E') : Reg n p fun x => L (f x) := by
  induction n generalizing p f with
  --> h : Reg 0 p f  ⊢ Reg 0 p fun x => L (f x)
  | zero => exact Bd.clm h L
  --> ih : ∀ {p : ℕ} {f : Space → E}, Reg n p f → Reg n p fun x => L (f x);  h : Reg (n + 1) p f
  --> ⊢ Reg (n + 1) p fun x => L (f x)
  | succ n ih => exact ⟨h.b.clm L, fun x hx => L.differentiableAt.comp x (h.diff x hx),
      fun v => (ih (h.d v)).congr fun x hx => (dd_clm (h.diff x hx) L v).symm⟩

lemma Reg.smul (h : Reg n p f) (c : ℝ) : Reg n p fun x => c • f x := h.clm (c • .id ℝ E)
lemma dd_smul {x} (h : DifferentiableAt ℝ f x) (c : ℝ) (v) :
    dd v (fun x => c • f x) x = c • dd v f x := dd_clm h (c • .id ℝ E) v

lemma dd_iso (O : Space ≃ₗᵢ[ℝ] Space) (f : Space → E) (v x) :
    dd v (fun x => f (O x)) x = dd (O v) f (O x) :=
  congrArg (· v) (O.toContinuousLinearEquiv.comp_right_fderiv (f := f) (x := x))

lemma Bd.iso (h : Bd p f) (O : Space ≃ₗᵢ[ℝ] Space) : Bd p fun x => f (O x) :=
  ⟨fun x hx => (h.cont _ (by simpa)).comp O.continuousAt,
    h.bd.imp fun _ H x hx => by simpa using H (O x) (by simpa),
    h.supp.imp fun _ H x hx => by simpa using H (O x) (by simpa)⟩

lemma Reg.iso (h : Reg n p f) (O : Space ≃ₗᵢ[ℝ] Space) : Reg n p fun x => f (O x) := by
  induction n generalizing p f with
  --> h : Reg 0 p f  ⊢ Reg 0 p fun x => f (O x)
  | zero => exact Bd.iso h O
  --> ih : ∀ {p : ℕ} {f : Space → E}, Reg n p f → Reg n p fun x => f (O x);  h : Reg (n + 1) p f
  --> ⊢ Reg (n + 1) p fun x => f (O x)
  | succ n ih => exact ⟨h.b.iso O, fun x hx => (h.diff _ (by simpa)).comp x O.differentiableAt,
      fun v => (ih (h.d (O v))).congr fun x _ => (dd_iso O f v x).symm⟩

lemma Bd.of_cont (h : Continuous f) (k : HasCompactSupport f) : Bd p f := by
  induction p with
  --> ih : Bd p f  ⊢ Bd (p + 1) f
  | succ p ih => exact ih.succ
  | zero =>
    --> ⊢ Bd 0 f
    obtain ⟨C, hC⟩ := h.bounded_above_of_compact_support k
    --> C : ℝ;  hC : ∀ (x : Space), ‖f x‖ ≤ C
    obtain ⟨R, -, hR⟩ := k.exists_pos_le_norm
    --> R : ℝ;  hR : ∀ (x : Space), R ≤ ‖x‖ → f x = 0
    exact ⟨fun _ _ => h.continuousAt, ⟨C, fun x _ => by simpa using hC x⟩, R, fun x _ => hR x⟩

lemma Reg.of_smooth (h : ContDiff ℝ (⊤ : ℕ∞) f) (k : HasCompactSupport f) : Reg n p f := by
  induction n generalizing p f with
  --> ⊢ Reg 0 p f
  | zero => exact Bd.of_cont h.continuous k
  | succ n ih =>
    --> ih : ∀ {p : ℕ} {f : Space → E}, ContDiff ℝ (↑⊤) f → HasCompactSupport f → Reg n p f
    --> ⊢ Reg (n + 1) p f
    have := contDiff_infty_iff_fderiv.1 h
    --> this : Differentiable ℝ f ∧ ContDiff ℝ (↑⊤) (fderiv ℝ f)
    exact ⟨Bd.of_cont h.continuous k, fun x _ => this.1 x,
      fun v => ih (this.2.clm_apply contDiff_const) (k.fderiv_apply ℝ v)⟩

lemma Reg.sum {ι} (s : Finset ι) {f : ι → Space → E} (h : ∀ i, Reg n p (f i)) :
    Reg n p fun x => ∑ i ∈ s, f i x := by
  classical
  induction s using Finset.induction with
  --> ⊢ Reg n p fun x => ∑ i ∈ ∅, f i x
  | empty => exact Reg.of_smooth contDiff_const HasCompactSupport.zero
  --> i : ι;  hi : i ∉ s;  ih : Reg n p fun x => ∑ i ∈ s, f i x  ⊢ Reg n p fun x => ∑ i ∈ insert i s, f i x
  | insert i s hi ih => simpa [hi] using (h i).add ih

lemma Reg.contDiffOn (h : Reg n p f) : ContDiffOn ℝ n f {0}ᶜ := by
  induction n generalizing p f with
  --> h : Reg 0 p f  ⊢ ContDiffOn ℝ (↑0) f {0}ᶜ
  | zero => exact contDiffOn_zero.2 fun x hx => (h.b.cont x hx).continuousWithinAt
  | succ n ih =>
    --> ih : ∀ {p : ℕ} {f : Space → E}, Reg n p f → ContDiffOn ℝ (↑n) f {0}ᶜ;  h : Reg (n + 1) p f
    --> ⊢ ContDiffOn ℝ (↑(n + 1)) f {0}ᶜ
    refine contDiffOn_succ_of_fderiv_apply (n := n) (fun x hx => (h.diff x hx).differentiableWithinAt) (by simp)
      fun v => (ih (h.d v)).congr fun x hx => ?_
    --> v x : Space;  hx : x ∈ {0}ᶜ  ⊢ (fderivWithin ℝ f {0}ᶜ x) v = dd v f x
    rw [fderivWithin_of_isOpen isOpen_compl_singleton hx]; /-> ⊢ (fderiv ℝ f x) v = dd v f x -/ rfl

lemma Reg.symm (h : Reg 2 p f) (v w) {x} (hx : x ≠ 0) : dd v (dd w f) x = dd w (dd v f) x := by
  have c : ContDiffAt ℝ 2 f x := h.contDiffOn.contDiffAt (compl_singleton_mem_nhds hx)
  have d : DifferentiableAt ℝ (fderiv ℝ f) x := (c.fderiv_right (m := 1) le_rfl).differentiableAt one_ne_zero
  exact (dd_clm d (.apply ℝ E w) v).trans
    ((c.isSymmSndFDerivAt (by simp) v w).trans (dd_clm d (.apply ℝ E v) w).symm)

/-- There is no boundary term at the origin. -/
lemma Reg.int_dd (h : Reg 1 1 f) (a) : ∫ x, dd (ee a) f x = 0 := by
  let e := (MeasurableEquiv.piFinSuccAbove (fun _ : Fin 3 => ℝ) a).symm.trans (MeasurableEquiv.toLp 2 (Fin 3 → ℝ))
  have m : MeasurePreserving e (volume.prod volume) volume := (PiLp.volume_preserving_toLp (Fin 3)).comp
    (volume_preserving_piFinSuccAbove (fun _ : Fin 3 => ℝ) a).symm
  have he (t y) : e (t, y) = WithLp.toLp 2 (Fin.insertNth a t y) := rfl
  have i1 := (m.integrable_comp_emb e.measurableEmbedding).2 (h.d (ee a)).b.int
  --> i1 : Integrable (dd (ee a) f ∘ ⇑e) (volume.prod volume)
  have i2 := (m.integrable_comp_emb e.measurableEmbedding).2 h.b.succ.int
  --> i2 : Integrable (f ∘ ⇑e) (volume.prod volume)
  rw [← m.integral_comp']
  --> ⊢ ∫ (x : ℝ × (Fin 2 → ℝ)), dd (ee a) f (e x) ∂volume.prod volume = 0
  refine (integral_prod_symm _ i1).trans (integral_eq_zero_of_ae ?_)
  --> ⊢ (fun y => ∫ (x : ℝ), (dd (ee a) f ∘ ⇑e) (x, y)) =ᵐ[volume] 0
  filter_upwards [i1.prod_left_ae, i2.prod_left_ae, Measure.ae_ne volume 0] with y j1 j2 hy
  --> y : Fin 2 → ℝ;  j1 : Integrable (fun x => (dd (ee a) f ∘ ⇑e) (x, y)) volume
  --> j2 : Integrable (fun x => (f ∘ ⇑e) (x, y)) volume;  hy : y ≠ 0
  --> ⊢ ∫ (x : ℝ), (dd (ee a) f ∘ ⇑e) (x, y) = 0 y
  refine integral_eq_zero_of_hasDerivAt_of_integrable (fun t => ?_) j1 j2
  --> t : ℝ  ⊢ HasDerivAt (fun x => (f ∘ ⇑e) (x, y)) ((dd (ee a) f ∘ ⇑e) (t, y)) t
  have l : (fun t => e (t, y)) = fun t : ℝ => t • ee a + e (0, y) := by
    ext t i
    --> i : Fin 3  ⊢ (e (t, y)).ofLp i = (t • ee a + e (0, y)).ofLp i
    rcases Fin.eq_self_or_eq_succAbove a i with rfl | ⟨j, rfl⟩ <;> simp [he]
  have d : HasDerivAt (fun t => e (t, y)) (ee a) t := by
    rw [l]; /-> ⊢ HasDerivAt (fun t => t • ee a + e (0, y)) (ee a) t -/ simpa using ((hasDerivAt_id t).smul_const (ee a))
  refine (h.diff (e (t, y)) fun h0 => hy (funext fun j => ?_)).hasFDerivAt.comp_hasDerivAt t d
  --> h0 : e (t, y) = 0;  j : Fin 2  ⊢ y j = 0 j
  simpa [he] using congrArg (· (a.succAbove j)) h0

lemma ibp (h : Reg 1 0 f) {g : Space → E'} (k : Reg 1 1 g) (L : E →L[ℝ] E' →L[ℝ] ℝ) (a) :
    ∫ x, L (dd (ee a) f x) (g x) = -∫ x, L (f x) (dd (ee a) g x) := by
  have D (x) (hx : x ≠ 0) := L.hasFDerivAt_of_bilinear (h.diff x hx).hasFDerivAt (k.diff x hx).hasFDerivAt
  --> D : ∀ (x : Space), x ≠ 0 → HasFDerivAt (fun y => (L (f y)) (g y)) (((ContinuousLinearMap.precompR Space L) (f x)) (fderiv ℝ g x) + ((ContinuousLinearMap.precompL Space L) (fderiv ℝ f x)) (g x)) x
  have e (v x) (hx : x ≠ 0) : L (dd v f x) (g x) + L (f x) (dd v g x) = dd v (fun x => L (f x) (g x)) x := by
    simp [dd, (D x hx).fderiv, add_comm]
  have r : Reg 1 1 fun x => L (f x) (g x) := ⟨h.b.bil k.b L, fun x hx => (D x hx).differentiableAt,
    fun v => (((h.d v).b.bil k.b L).add (h.b.bil (k.d v).b L)).congr (e v)⟩
  rw [eq_neg_iff_add_eq_zero, ← integral_add ((h.d _).b.bil k.b L).int (h.b.bil (k.d _).b L).int,
    int_congr (e _), r.int_dd]

end Hole
end

noncomputable section
namespace Hole
open Set Filter Topology Real

/-! ## Hydrogen's second level, and Hardy's inequality -/

section compact
variable {X : Type} [NormedAddCommGroup X] [MeasurableSpace X] [BorelSpace X] {ν : Measure X}
  [IsFiniteMeasure ν] {U : Set ℝ} {G G' : ℝ → X → ℝ}

def CS (ν : Measure X) : Prop := ∃ K, IsCompact K ∧ ∀ᵐ x ∂ν, x ∈ K

lemma CS.int {E} [NormedAddCommGroup E] (h : CS ν) {f : X → E} (c : Continuous f) : Integrable f ν := by
  obtain ⟨K, a, b⟩ := h
  --> K : Set X;  a : IsCompact K;  b : ∀ᵐ (x : X) ∂ν, x ∈ K
  rw [← Measure.restrict_eq_self_of_ae_mem b]
  --> ⊢ Integrable f (ν.restrict K)
  exact c.continuousOn.integrableOn_compact a

def Joint (U : Set ℝ) (G : ℝ → X → ℝ) := ContinuousOn (fun p : ℝ × X => G p.1 p.2) (U ×ˢ univ)

lemma Joint.at (c : Joint U G) {t} (ht : t ∈ U) : Continuous (G t) :=
  ContinuousOn.comp_continuous (f := fun x => (t, x)) c (by fun_prop) fun _ => ⟨ht, trivial⟩

lemma CS.deriv (h : CS ν) (hU : IsOpen U) (c : Joint U G) (c' : Joint U G')
    (d : ∀ t ∈ U, ∀ x, HasDerivAt (G · x) (G' t x) t) {t} (ht : t ∈ U) :
    HasDerivAt (fun t => ∫ x, G t x ∂ν) (∫ x, G' t x ∂ν) t := by
  obtain ⟨s, s1, s2, s3⟩ := local_compact_nhds (hU.mem_nhds ht)
  --> s : Set ℝ;  s1 : s ∈ 𝓝 t;  s2 : s ⊆ U;  s3 : IsCompact s
  have ⟨K, a, b⟩ := h
  --> K : Set X;  a : IsCompact K;  b : ∀ᵐ (x : X) ∂ν, x ∈ K
  obtain ⟨C, hC⟩ := (s3.prod a).exists_bound_of_continuousOn (ContinuousOn.mono c' (prod_mono s2 (subset_univ _)))
  --> C : ℝ;  hC : ∀ x ∈ s ×ˢ K, ‖G' x.1 x.2‖ ≤ C
  exact (hasDerivAt_integral_of_dominated_loc_of_deriv_le (bound := fun _ => C) s1
    (eventually_of_mem s1 fun u hu => (h.int (c.at (s2 hu))).1) (h.int (c.at ht)) (h.int (c'.at ht)).1
    (b.mono fun x hx u hu => hC (u, x) ⟨hu, hx⟩) (integrable_const _) (.of_forall fun x u hu => d u (s2 hu) x)).2

/-- Splits a function into its mean and its variance over the compact factor. -/
lemma CS.variance (h : CS ν) (hU : IsOpen U) (c : Joint U G) (c' : Joint U G')
    (d : ∀ t ∈ U, ∀ x, HasDerivAt (G · x) (G' t x) t) {M : ℝ} (hM : ν.real univ = M) (M0 : 0 < M) :
    ∃ m V : ℝ → ℝ, (∀ t, ∫ x, G t x ∂ν = M * m t) ∧ (∀ t, ∫ x, G t x ^ 2 ∂ν = V t + M * m t ^ 2) ∧
      ∀ t ∈ U, ∃ m' V', HasDerivAt m m' t ∧ HasDerivAt V V' t ∧
        ∀ a b, 0 ≤ a ^ 2 * (∫ x, G' t x ^ 2 ∂ν - M * m' ^ 2) + a * b * V' + b ^ 2 * V t := by
  refine ⟨fun t => (∫ x, G t x ∂ν) / M, fun t => ∫ x, G t x ^ 2 ∂ν - M * ((∫ x, G t x ∂ν) / M) ^ 2,
    fun t => by field_simp, fun t => by ring, fun t ht => ?_⟩
  --> t : ℝ;  ht : t ∈ U
  --> ⊢ ∃ m' V', HasDerivAt (fun t => (∫ (x : X), G t x ∂ν) / M) m' t ∧ HasDerivAt (fun t => ∫ (x : X), G t x ^ 2 ∂ν - M * ((∫ (x : X), G t x ∂ν) / M) ^ 2) V' t ∧ ∀ (a b : ℝ), 0 ≤ … + b ^ 2 * (fun t => ∫ (x : X), G t x ^ 2 ∂ν - M * ((∫ (x : X), G t x ∂ν) / M) ^ 2) t
  have d1 := (h.deriv hU c c' d ht).div_const M
  --> d1 : HasDerivAt (fun x => (∫ (x_1 : X), G x x_1 ∂ν) / M) ((∫ (x : X), G' t x ∂ν) / M) t
  have d2 := h.deriv (G := fun t x => G t x ^ 2) (G' := fun t x => 2 * G t x * G' t x) hU (ContinuousOn.fun_pow (f := fun p : ℝ × X => G p.1 p.2) c 2)
    (by unfold Joint at *; exact (continuousOn_const.fun_mul c).fun_mul c') (fun t ht x => by simpa using (d t ht x).fun_pow 2) ht
  --> d2 : HasDerivAt (fun t => ∫ (x : X), G t x ^ 2 ∂ν) (∫ (x : X), 2 * G t x * G' t x ∂ν) t
  refine ⟨_, _, d1, d2.sub ((d1.fun_pow 2).const_mul M), fun a b => ?_⟩
  --> a b : ℝ
  --> ⊢ 0 ≤ a ^ 2 * (∫ (x : X), G' t x ^ 2 ∂ν - M * ((∫ (x : X), G' t x ∂ν) / M) ^ 2) + a * b * (∫ (x : X), 2 * G t x * G' t x ∂ν - M * (↑2 * ((∫ (x : X), G t x ∂ν) / M) ^ (2 - 1) * ((∫ (x : X), G' t x ∂ν) / M))) + …
  have k := c.at ht
  --> k : Continuous[PseudoMetricSpace.toUniformSpace.toTopologicalSpace, _] (G t)
  have k' := c'.at ht
  --> k' : Continuous[PseudoMetricSpace.toUniformSpace.toTopologicalSpace, _] (G' t)
  have (e : ℝ) : 0 ≤ a ^ 2 * ∫ x, G' t x ^ 2 ∂ν + a * b * ∫ x, 2 * G t x * G' t x ∂ν + b ^ 2 * ∫ x, G t x ^ 2 ∂ν
      + 2 * a * e * ∫ x, G' t x ∂ν + 2 * b * e * ∫ x, G t x ∂ν + ∫ _, e ^ 2 ∂ν := by
    simp only [← integral_const_mul]
    --> ⊢ 0 ≤ ∫ (a_1 : X), a ^ 2 * G' t a_1 ^ 2 ∂ν + ∫ (a_1 : X), a * b * (2 * G t a_1 * G' t a_1) ∂ν + ∫ (a : X), b ^ 2 * G t a ^ 2 ∂ν + ∫ (a_1 : X), 2 * a * e * G' t a_1 ∂ν + ∫ (a : X), 2 * b * e * G t a ∂ν + ∫ (x : X), e ^ 2 ∂ν
    repeat rw [← integral_add (h.int (by fun_prop)) (h.int (by fun_prop))]
    --> ⊢ 0 ≤ ∫ (a_1 : X), a ^ 2 * G' t a_1 ^ 2 + a * b * (2 * G t a_1 * G' t a_1) + b ^ 2 * G t a_1 ^ 2 + 2 * a * e * G' t a_1 + 2 * b * e * G t a_1 + e ^ 2 ∂ν
    exact integral_nonneg fun x => (sq_nonneg (a * G' t x + b * G t x + e)).trans_eq (by ring)
  --> this : ∀ (e : ℝ), 0 ≤ a ^ 2 * ∫ (x : X), G' t x ^ 2 ∂ν + a * b * ∫ (x : X), 2 * G t x * G' t x ∂ν + b ^ 2 * ∫ (x : X), G t x ^ 2 ∂ν + 2 * a * e * ∫ (x : X), G' t x ∂ν + 2 * b * e * ∫ (x : X), G t x ∂ν + ∫ (x : X), e ^ 2 ∂ν
  refine (this (-(a * ∫ x, G' t x ∂ν + b * ∫ x, G t x ∂ν) / M)).trans_eq ?_
  --> ⊢ a ^ 2 * ∫ (x : X), G' t x ^ 2 ∂ν + a * b * ∫ (x : X), 2 * G t x * G' t x ∂ν + b ^ 2 * ∫ (x : X), G t x ^ 2 ∂ν + 2 * a * (-(a * ∫ (x : X), G' t x ∂ν + b * ∫ (x : X), G t x ∂ν) / M) * ∫ (x : X), G' t x ∂ν + 2 * b * (-(a * ∫ (x : X), G' t x ∂ν + b * ∫ (x : X), G t x ∂ν) / M) * ∫ (x : X), G t x ∂ν + ∫ (x : X), (-(a * ∫ (x : X), G' t x ∂ν + b * ∫ (x : X), G t x ∂ν) / M) ^ 2 ∂ν = …
  simp only [integral_const, hM, smul_eq_mul]
  --> ⊢ … + M * … = … + b ^ 2 * (∫ (x : X), G t x ^ 2 ∂ν - M * ((∫ (x : X), G t x ∂ν) / M) ^ 2)
  generalize ∫ x, 2 * G t x * G' t x ∂ν = z
  --> z : ℝ
  --> ⊢ a ^ 2 * ∫ (x : X), G' t x ^ 2 ∂ν + a * b * z + b ^ 2 * ∫ (x : X), G t x ^ 2 ∂ν + … + … + … = … + a * b * (z - …) + …
  norm_num; field_simp; ring
end compact

lemma cs_φ : CS μφ := ⟨Icc (-π) π, isCompact_Icc, (ae_restrict_mem measurableSet_Ioo).mono fun _ h => Ioo_subset_Icc_self h⟩
lemma cs_θ : CS μθ := ⟨Icc 0 π, isCompact_Icc, (withDensity_absolutelyContinuous _ _).ae_le
  ((ae_restrict_mem measurableSet_Ioo).mono fun _ h => Ioo_subset_Icc_self h)⟩
lemma cs_S : CS μS := by
  obtain ⟨K, a, b⟩ := cs_θ
  obtain ⟨K', a', b'⟩ := cs_φ
  exact ⟨K ×ˢ K', a.prod a', (Measure.quasiMeasurePreserving_fst.ae b).and (Measure.quasiMeasurePreserving_snd.ae b')⟩

lemma wirtinger {g g' : ℝ → ℝ} (d : ∀ t, HasDerivAt g (g' t) t) (c' : Continuous g') (per : g π = g (-π)) :
    ∫ t, g t ^ 2 ∂μφ ≤ ∫ t, g' t ^ 2 ∂μφ + (∫ t, g t ∂μφ) ^ 2 / (2 * π) := by
  have hp := pi_pos
  --> hp : 0 < π
  have lt : -π < π := by linarith
  have c : Continuous g := continuous_iff_continuousAt.2 fun t => (d t).continuousAt
  have iv (f : ℝ → ℝ) : ∫ t in -π..π, f t = ∫ t, f t ∂μφ := by
    rw [intervalIntegral.integral_of_le lt.le, integral_Ioc_eq_integral_Ioo]
  have P {f : ℝ → ℝ} (c : Continuous f) :
      HasSum (fun i => ‖fourierCoeffOn lt (fun t => (f t : ℂ)) i‖ ^ 2) ((2 * π)⁻¹ * ∫ t, f t ^ 2 ∂μφ) := by
    have := hasSum_sq_fourierCoeffOn (f := fun t => (f t : ℂ)) lt
      ((memLp_two_iff_integrable_sq_norm (by fun_prop)).2 (Continuous.integrableOn_Ioc (by fun_prop)))
    --> this : HasSum (fun i => ‖fourierCoeffOn lt (fun t => ↑(f t)) i‖ ^ 2) ((π - -π)⁻¹ • ∫ (x : ℝ) in -π..π, ‖↑(f x)‖ ^ 2)
    simpa [iv, two_mul] using this
  have := hasSum_le (fun i => ?_) (P c) ((P c').add (hasSum_ite_eq (0 : ℤ) (((∫ t, g t ∂μφ) / (2 * π)) ^ 2)))
  --> this : (2 * π)⁻¹ * ∫ (t : ℝ), g t ^ 2 ∂μφ ≤ (2 * π)⁻¹ * ∫ (t : ℝ), g' t ^ 2 ∂μφ + ((∫ (t : ℝ), g t ∂μφ) / (2 * π)) ^ 2
  · refine le_of_mul_le_mul_left (this.trans_eq ?_) (by positivity)
    --> ⊢ (2 * π)⁻¹ * ∫ (t : ℝ), g' t ^ 2 ∂μφ + ((∫ (t : ℝ), g t ∂μφ) / (2 * π)) ^ 2 = (2 * π)⁻¹ * (∫ (t : ℝ), g' t ^ 2 ∂μφ + (∫ (t : ℝ), g t ∂μφ) ^ 2 / (2 * π))
    ring
  --> i : ℤ
  --> ⊢ ‖fourierCoeffOn lt (fun t => ↑(g t)) i‖ ^ 2 ≤ ‖fourierCoeffOn lt (fun t => ↑(g' t)) i‖ ^ 2 + if i = 0 then ((∫ (t : ℝ), g t ∂μφ) / (2 * π)) ^ 2 else 0
  split_ifs with hi
  --> hi : i = 0
  --> ⊢ ‖fourierCoeffOn lt (fun t => ↑(g t)) i‖ ^ 2 ≤ ‖fourierCoeffOn lt (fun t => ↑(g' t)) i‖ ^ 2 + ((∫ (t : ℝ), g t ∂μφ) / (2 * π)) ^ 2
  · refine le_add_of_nonneg_of_le (by positivity) (le_of_eq ?_)
    --> ⊢ ‖fourierCoeffOn lt (fun t => ↑(g t)) i‖ ^ 2 = ((∫ (t : ℝ), g t ∂μφ) / (2 * π)) ^ 2
    simp [hi, fourierCoeffOn_eq_integral, intervalIntegral.integral_ofReal, iv, ← two_mul, mul_pow, div_pow, abs_of_pos hp]
    --> ⊢ (π ^ 2)⁻¹ * (2 ^ 2)⁻¹ * (∫ (x : ℝ), g x ∂μφ) ^ 2 = (∫ (x : ℝ), g x ∂μφ) ^ 2 / (2 ^ 2 * π ^ 2)
    ring
  --> hi : ¬i = 0
  --> ⊢ ‖fourierCoeffOn lt (fun t => ↑(g t)) i‖ ^ 2 ≤ ‖fourierCoeffOn lt (fun t => ↑(g' t)) i‖ ^ 2 + 0
  · have e : fourierCoeffOn lt (fun t => (g' t : ℂ)) i = Complex.I * i * fourierCoeffOn lt (fun t => (g t : ℂ)) i := by
      rw [fourierCoeffOn_of_hasDerivAt lt hi (fun t _ => (d t).ofReal_comp) (Continuous.intervalIntegrable (by fun_prop) _ _), per]
      --> ⊢ … = Complex.I * ↑i * (1 / (-2 * ↑π * Complex.I * ↑i) * ((fourier (-i)) ↑(-π) * (↑(g (-π)) - ↑(g (-π))) - (↑π - ↑(-π)) * fourierCoeffOn lt (fun t => ↑(g' t)) i))
      have : (i : ℂ) ≠ 0 := by simpa
      push_cast; field_simp; /-> ⊢ … * 2 * ↑π = -((fourier (-i)) ↑(-π) * ↑(g (-π)) * (1 - 1) - … * ↑π * (1 - -1)) -/ ring
    have : (1 : ℝ) ≤ |(i : ℝ)| := by exact_mod_cast Int.one_le_abs hi
    rw [e, add_zero]; gcongr; /-> ⊢ ‖fourierCoeffOn lt (fun t => ↑(g t)) i‖ ≤ ‖Complex.I * ↑i * fourierCoeffOn lt (fun t => ↑(g t)) i‖ -/ simpa using le_mul_of_one_le_left (norm_nonneg _) this

lemma node_cont {a b : ℝ → ℝ} {a' b' t} (ha : HasDerivAt a a' t) (hb : HasDerivAt b b' t)
    (h : b t = 0 → a t = 0 ∧ b' ≠ 0) : ContinuousAt (fun t => a t ^ 2 / b t) t := …  -- left out, as it's proved elsewhere

lemma ftc_le {Ψ f : ℝ → ℝ} {a b : ℝ} (ab : a ≤ b) (c : ∀ t ∈ Icc a b, ContinuousAt Ψ t) (i : IntegrableOn f (Icc a b))
    (d : ∀ t ∈ Ioo a b, ∃ y, HasDerivAt Ψ y t ∧ y ≤ f t) : Ψ b - Ψ a ≤ ∫ t in a..b, f t := by
  choose! y h1 h2 using d
  --> y : ℝ → ℝ;  h1 : ∀ t ∈ Ioo a b, HasDerivAt Ψ (y t) t;  h2 : ∀ t ∈ Ioo a b, y t ≤ f t
  exact intervalIntegral.sub_le_integral_of_hasDeriv_right_of_le ab (fun t h => (c t h).continuousWithinAt)
    (fun t h => (h1 t h).hasDerivWithinAt) i h2

lemma ftc_node {Ψ f : ℝ → ℝ} {a z b : ℝ} (az : a ≤ z) (zb : z ≤ b) (c : ∀ t ∈ Icc a b, ContinuousAt Ψ t)
    (i : IntegrableOn f (Icc a b)) (d : ∀ t ∈ Ioo a b, t ≠ z → ∃ y, HasDerivAt Ψ y t ∧ y ≤ f t) :
    Ψ b - Ψ a ≤ ∫ t in a..b, f t := by
  have i1 := i.mono_set (Icc_subset_Icc_right zb)
  --> i1 : IntegrableOn f (Icc a z) volume
  have i2 := i.mono_set (Icc_subset_Icc_left az)
  --> i2 : IntegrableOn f (Icc z b) volume
  have h1 := ftc_le az (fun t h => c t ⟨h.1, h.2.trans zb⟩) i1 fun t h => d t ⟨h.1, h.2.trans_le zb⟩ h.2.ne
  --> h1 : Ψ z - Ψ a ≤ ∫ (t : ℝ) in a..z, f t
  have h2 := ftc_le zb (fun t h => c t ⟨az.trans h.1, h.2⟩) i2 fun t h => d t ⟨az.trans_lt h.1, h.2⟩ h.1.ne'
  --> h2 : Ψ b - Ψ z ≤ ∫ (t : ℝ) in z..b, f t
  rw [← intervalIntegral.integral_add_adjacent_intervals ((intervalIntegrable_iff_integrableOn_Icc_of_le az).2 i1)
    ((intervalIntegrable_iff_integrableOn_Icc_of_le zb).2 i2)]
  --> ⊢ Ψ b - Ψ a ≤ (∫ (x : ℝ) in a..z, f x) + ∫ (x : ℝ) in z..b, f x
  linarith

/-- Poincaré's inequality on the sphere. -/
lemma poincare {G T H : ℝ × ℝ → ℝ} (cG : Continuous G) (cT : Continuous T) (cH : Continuous H)
    (dT : ∀ t u, HasDerivAt (fun t => G (t, u)) (T (t, u)) t)
    (dH : ∀ t u, HasDerivAt (fun u => G (t, u)) (sin t * H (t, u)) u) (per : ∀ t, G (t, π) = G (t, -π)) :
    2 * (∫ p, G p ^ 2 ∂μS - (∫ p, G p ∂μS) ^ 2 / (4 * π)) ≤ ∫ p, T p ^ 2 + H p ^ 2 ∂μS := by
  have hp := pi_pos
  --> hp : 0 < π
  obtain ⟨m, V, hm, hV, h⟩ := cs_φ.variance (G := fun t u => G (t, u)) (G' := fun t u => T (t, u)) isOpen_univ
    cG.continuousOn cT.continuousOn (fun t _ => dT t) mass_φ (by positivity)
  --> m V : ℝ → ℝ;  hm : ∀ (t : ℝ), ∫ (x : ℝ), G (t, x) ∂μφ = 2 * π * m t
  --> hV : ∀ (t : ℝ), ∫ (x : ℝ), G (t, x) ^ 2 ∂μφ = V t + 2 * π * m t ^ 2
  --> h : ∀ t ∈ univ, ∃ m' V', HasDerivAt m m' t ∧ HasDerivAt V V' t ∧ ∀ (a b : ℝ), 0 ≤ a ^ 2 * (∫ (x : ℝ), T (t, x) ^ 2 ∂μφ - 2 * π * m' ^ 2) + a * b * V' + b ^ 2 * V t
  set c := m (π / 2) with hc
  set F := fun p => T p ^ 2 + H p ^ 2 + -2 * G p ^ 2 + 4 * c * G p + -2 * c ^ 2 with hF
  have cF : Continuous F := by fun_prop
  have key : 0 ≤ ∫ p, F p ∂μS := by
    rw [integral_prod _ (cs_S.int cF), int_θ]
    --> ⊢ 0 ≤ ∫ (t : ℝ) in 0..π, sin t * ∫ (y : ℝ), F (t, y) ∂μφ
    refine le_trans ?_ (ftc_node (Ψ := fun t => cos t * V t - 2 * π * (sin t ^ 2 * ((m t - c) ^ 2 / cos t)))
      (z := π / 2) (by linarith) (by linarith) (fun t ht => ?_) ?_ fun t ht hz => ?_)
    --> ⊢ 0 ≤ cos π * V π - 2 * π * (sin π ^ 2 * ((m π - c) ^ 2 / cos π)) - (cos 0 * V 0 - 2 * π * (sin 0 ^ 2 * ((m 0 - c) ^ 2 / cos 0)))
    all_goals have W (t) : V t ≤ sin t ^ 2 * ∫ u, H (t, u) ^ 2 ∂μφ := by
                have := wirtinger (dH t) (by fun_prop) (per t)
                simp only [mul_pow (sin t), integral_const_mul, hm, hV] at this
                rw [show (2 * π * m t) ^ 2 / (2 * π) = 2 * π * m t ^ 2 by field_simp] at this
                linarith
    --> W : ∀ (t : ℝ), V t ≤ sin t ^ 2 * ∫ (u : ℝ), H (t, u) ^ 2 ∂μφ
    all_goals have Z (t) (ht : t ∈ Icc 0 π) (h : cos t = 0) : t = π / 2 :=
                injOn_cos ht ⟨by linarith, by linarith⟩ (by simpa)
    --> Z : ∀ t ∈ Icc 0 π, cos t = 0 → t = π / 2
    · have a := W 0
      --> a : V 0 ≤ sin 0 ^ 2 * ∫ (u : ℝ), H (0, u) ^ 2 ∂μφ
      have b := W π
      --> b : V π ≤ sin π ^ 2 * ∫ (u : ℝ), H (π, u) ^ 2 ∂μφ
      simp at a b ⊢; /-> a : V 0 ≤ 0;  b : V π ≤ 0  ⊢ V 0 ≤ -V π -/ linarith
    --> t : ℝ;  ht : t ∈ Icc 0 π;  Z : ∀ t ∈ Icc 0 π, cos t = 0 → t = π / 2
    --> ⊢ ContinuousAt (fun t => cos t * V t - 2 * π * (sin t ^ 2 * ((m t - c) ^ 2 / cos t))) t
    · obtain ⟨m', V', dm, dV, -⟩ := h t trivial
      --> m' V' : ℝ;  dm : HasDerivAt m m' t;  dV : HasDerivAt V V' t
      have := dV.continuousAt
      --> this : ContinuousAt V t
      refine ContinuousAt.sub (by fun_prop) (continuousAt_const.mul (ContinuousAt.mul (by fun_prop)
        (node_cont (dm.sub_const c) (hasDerivAt_cos t) fun h0 => ?_)))
      --> h0 : cos t = 0  ⊢ m t - c = 0 ∧ -sin t ≠ 0
      simp [Z t ht h0, hc]
    --> Z : ∀ t ∈ Icc 0 π, cos t = 0 → t = π / 2
    --> ⊢ IntegrableOn (fun t => sin t * ∫ (y : ℝ), F (t, y) ∂μφ) (Icc 0 π) volume
    · simp_rw [← integral_Icc_eq_integral_Ioo]
      --> ⊢ IntegrableOn (fun t => sin t * ∫ (y : ℝ) in Icc (-π) π, F (t, y) ∂volume) (Icc 0 π) volume
      exact (continuous_sin.mul (continuous_parametric_integral_of_continuous (f := fun t u => F (t, u)) cF isCompact_Icc)).integrableOn_Icc
    --> t : ℝ;  ht : t ∈ Ioo 0 π;  hz : t ≠ π / 2;  Z : ∀ t ∈ Icc 0 π, cos t = 0 → t = π / 2
    --> ⊢ ∃ y, HasDerivAt (fun t => cos t * V t - 2 * π * (sin t ^ 2 * ((m t - c) ^ 2 / cos t))) y t ∧ y ≤ sin t * ∫ (y : ℝ), F (t, y) ∂μφ
    · obtain ⟨m', V', dm, dV, P⟩ := h t trivial
      --> m' V' : ℝ;  dm : HasDerivAt m m' t;  dV : HasDerivAt V V' t
      --> P : ∀ (a b : ℝ), 0 ≤ a ^ 2 * (∫ (x : ℝ), T (t, x) ^ 2 ∂μφ - 2 * π * m' ^ 2) + a * b * V' + b ^ 2 * V t
      have c0 : cos t ≠ 0 := fun h0 => hz (Z t (Ioo_subset_Icc_self ht) h0)
      have s0 := sin_pos_of_mem_Ioo ht
      --> s0 : 0 < sin t
      refine ⟨_, ((hasDerivAt_cos t).fun_mul dV).fun_sub ((((hasDerivAt_sin t).fun_pow 2).fun_mul
        (((dm.sub_const c).fun_pow 2).fun_div (hasDerivAt_cos t) c0)).const_mul _), ?_⟩
      --> ⊢ -sin t * V t + cos t * V' - 2 * π * (↑2 * sin t ^ (2 - 1) * cos t * ((m t - c) ^ 2 / cos t) + sin t ^ 2 * ((↑2 * (m t - c) ^ (2 - 1) * m' * cos t - (m t - c) ^ 2 * -sin t) / cos t ^ 2)) ≤ sin t * ∫ (y : ℝ), F (t, y) ∂μφ
      simp only [hF]
      --> ⊢ … ≤ sin t * ∫ (y : ℝ), T (t, y) ^ 2 + H (t, y) ^ 2 + -2 * G (t, y) ^ 2 + 4 * c * G (t, y) + -2 * c ^ 2 ∂μφ
      repeat rw [integral_add (cs_φ.int (by fun_prop)) (cs_φ.int (by fun_prop))]
      --> ⊢ … ≤ sin t * (∫ (a : ℝ), T (t, a) ^ 2 ∂μφ + ∫ (a : ℝ), H (t, a) ^ 2 ∂μφ + ∫ (a : ℝ), -2 * G (t, a) ^ 2 ∂μφ + ∫ (a : ℝ), 4 * c * G (t, a) ∂μφ + ∫ (a : ℝ), -2 * c ^ 2 ∂μφ)
      simp only [integral_const_mul, integral_const, mass_φ, hm, hV, smul_eq_mul]
      --> ⊢ … ≤ sin t * (… + -2 * (V t + 2 * π * m t ^ 2) + 4 * c * (2 * π * m t) + -2 * (2 * π * c ^ 2))
      have := div_nonneg (add_nonneg (add_nonneg (P (sin t) (-cos t)) (sub_nonneg.2 (W t)))
        (show 0 ≤ 2 * π * sin t ^ 2 * (m' + (m t - c) * sin t / cos t) ^ 2 by positivity)) s0.le
      --> this : 0 ≤ (sin t ^ 2 * (∫ (x : ℝ), T (t, x) ^ 2 ∂μφ - 2 * π * m' ^ 2) + sin t * -cos t * V' + (-cos t) ^ 2 * V t + (sin t ^ 2 * ∫ (u : ℝ), H (t, u) ^ 2 ∂μφ - V t) + 2 * π * sin t ^ 2 * (m' + (m t - c) * sin t / cos t) ^ 2) / sin t
      rw [← sub_nonneg]; refine this.trans_eq ?_
      --> ⊢ (sin t ^ 2 * (∫ (x : ℝ), T (t, x) ^ 2 ∂μφ - 2 * π * m' ^ 2) + sin t * -cos t * V' + (-cos t) ^ 2 * V t + (sin t ^ 2 * ∫ (u : ℝ), H (t, u) ^ 2 ∂μφ - V t) + 2 * π * sin t ^ 2 * (m' + (m t - c) * sin t / cos t) ^ 2) / sin t = … - (-sin t * V t + cos t * V' - 2 * π * (↑2 * sin t ^ (2 - 1) * cos t * ((m t - c) ^ 2 / cos t) + sin t ^ 2 * ((↑2 * (m t - c) ^ (2 - 1) * m' * cos t - (m t - c) ^ 2 * -sin t) / cos t ^ 2)))
      norm_num; field_simp; linear_combination cos t ^ 2 * V t * sin_sq_add_cos_sq t
  simp only [hF] at key
  --> key : 0 ≤ ∫ (p : ℝ × ℝ), T p ^ 2 + H p ^ 2 + -2 * G p ^ 2 + 4 * c * G p + -2 * c ^ 2 ∂μS
  iterate 3 rw [integral_add (cs_S.int (by fun_prop)) (cs_S.int (by fun_prop))] at key
  --> key : 0 ≤ ∫ (a : ℝ × ℝ), T a ^ 2 + H a ^ 2 ∂μS + ∫ (a : ℝ × ℝ), -2 * G a ^ 2 ∂μS + ∫ (a : ℝ × ℝ), 4 * c * G a ∂μS + ∫ (a : ℝ × ℝ), -2 * c ^ 2 ∂μS
  simp only [integral_const_mul, integral_const, mass_S, smul_eq_mul] at key
  --> key : 0 ≤ … + -2 * ∫ (a : ℝ × ℝ), G a ^ 2 ∂μS + 4 * c * ∫ (a : ℝ × ℝ), G a ∂μS + -2 * (4 * π * c ^ 2)
  rw [← sub_nonneg]
  --> ⊢ 0 ≤ … - 2 * (∫ (p : ℝ × ℝ), G p ^ 2 ∂μS - (∫ (p : ℝ × ℝ), G p ∂μS) ^ 2 / (4 * π))
  refine (add_nonneg key (show 0 ≤ (∫ p, G p ∂μS - 4 * π * c) ^ 2 / (2 * π) by positivity)).trans_eq ?_
  --> ⊢ ∫ (a : ℝ × ℝ), T a ^ 2 + H a ^ 2 ∂μS + -2 * ∫ (a : ℝ × ℝ), G a ^ 2 ∂μS + 4 * c * ∫ (a : ℝ × ℝ), G a ∂μS + -2 * (4 * π * c ^ 2) + (∫ (p : ℝ × ℝ), G p ∂μS - 4 * π * c) ^ 2 / (2 * π) = …
  field_simp; /-> ⊢ 4 * (2 * π * (… + -(2 * ∫ (a : ℝ × ℝ), G a ^ 2 ∂μS) + 4 * c * ∫ (a : ℝ × ℝ), G a ∂μS + -(2 * 4 * c ^ 2 * π)) + (∫ (a : ℝ × ℝ), G a ∂μS - 4 * c * π) ^ 2) = 2 * ((∫ (a : ℝ × ℝ), T a ^ 2 + H a ^ 2 ∂μS) * 4 * π - 2 * ((∫ (a : ℝ × ℝ), G a ^ 2 ∂μS) * 4 * π - (∫ (a : ℝ × ℝ), G a ∂μS) ^ 2)) -/ ring

def eθ (p : ℝ × ℝ) : Space := !₂[cos p.1 * cos p.2, cos p.1 * sin p.2, -sin p.1]
def eφ (p : ℝ × ℝ) : Space := !₂[-sin p.2, cos p.2, 0]

lemma hasDerivAt_space {f : ℝ → Space} {v : Space} {t} (h : ∀ i, HasDerivAt (f · i) (v i) t) : HasDerivAt f v t :=
  (EuclideanSpace.equiv (Fin 3) ℝ).symm.hasFDerivAt.comp_hasDerivAt t (hasDerivAt_pi.2 h)

def grad2 (u : Space → ℝ) (x : Space) : ℝ := ∑ a, dd (ee a) u x ^ 2

lemma Bd.sq {p} {u : Space → ℝ} (h : Bd p u) : Bd (p + p) fun x => u x ^ 2 := (h.mul h).congr fun _ _ => by ring
lemma Reg.grad2 {u : Space → ℝ} (h : Reg 1 0 u) : Bd 2 (grad2 u) := Bd.sum _ fun _ => (h.d _).b.sq

lemma Bd.joint {p} {u : Space → ℝ} (h : Bd p u) : Joint (Ioi 0) fun r p => u (r • dir p) :=
  fun x hx => (ContinuousAt.comp (f := fun p : ℝ × ℝ × ℝ => p.1 • dir p.2) (h.cont _ (ray_ne hx.1 _)) (by fun_prop)).continuousWithinAt

lemma Reg.joint {u : Space → ℝ} (h : Reg 1 0 u) {v : ℝ × ℝ → Space} (c : Continuous v) :
    Joint (Ioi 0) fun r p => dd (v p) u (r • dir p) := by
  simp only [Joint, dd_expand (v _)]
  --> ⊢ ContinuousOn (fun p => ∑ x, (v p.2).ofLp x • dd (ee x) u (p.1 • dir p.2)) (Ioi 0 ×ˢ univ)
  exact continuousOn_finsetSum _ fun a _ => ContinuousOn.mul (Continuous.continuousOn (by fun_prop)) (h.d _).b.joint

lemma sphere_bound {u : Space → ℝ} (h : Reg 1 0 u) {r : ℝ} (hr : 0 < r) :
    2 * (∫ p, u (r • dir p) ^ 2 ∂μS - (∫ p, u (r • dir p) ∂μS) ^ 2 / (4 * π)) ≤
      r ^ 2 * (∫ p, grad2 u (r • dir p) ∂μS - ∫ p, dd (dir p) u (r • dir p) ^ 2 ∂μS) := by
  have D {f : ℝ → ℝ × ℝ} {v t} (d : HasDerivAt (fun t => dir (f t)) v t) :
      HasDerivAt (fun t => u (r • dir (f t))) (r * dd v u (r • dir (f t))) t :=
    ((h.diff _ (ray_ne hr (f t))).hasFDerivAt.comp_hasDerivAt t (d.const_smul r)).congr_deriv (by simp [dd])
  have c1 := (h.joint (v := eθ) (by unfold eθ; fun_prop)).at hr
  --> c1 : Continuous fun p => dd (eθ p) u (r • dir p)
  have c2 := (h.joint (v := eφ) (by unfold eφ; fun_prop)).at hr
  --> c2 : Continuous fun p => dd (eφ p) u (r • dir p)
  refine (poincare (T := fun p => r * dd (eθ p) u (r • dir p)) (H := fun p => r * dd (eφ p) u (r • dir p))
    (h.b.joint.at hr) (continuous_const.mul c1) (continuous_const.mul c2) (fun t s => D ?_) (fun t s => ?_) (by simp [dir])).trans_eq ?_
  --> t s : ℝ  ⊢ HasDerivAt (fun t => dir (t, s)) (eθ (t, s)) t
  · refine hasDerivAt_space fun i => ?_
    --> i : Fin 3  ⊢ HasDerivAt (fun x => (dir (x, s)).ofLp i) ((eθ (t, s)).ofLp i) t
    fin_cases i
    --> ⊢ HasDerivAt (fun x => (dir (x, s)).ofLp ((fun i => i) ⟨0, ⋯⟩)) ((eθ (t, s)).ofLp ((fun i => i) ⟨0, ⋯⟩)) t
    exacts [(hasDerivAt_sin t).mul_const (cos s), (hasDerivAt_sin t).mul_const (sin s), hasDerivAt_cos t]
  --> t s : ℝ
  --> ⊢ HasDerivAt (fun u_1 => u (r • dir (t, u_1))) (sin t * (r * dd (eφ (t, s)) u (r • dir (t, s)))) s
  · refine (D (v := sin t • eφ (t, s)) (hasDerivAt_space fun i => ?_)).congr_deriv (by simp [dd]; /-> ⊢ r * (sin t * (fderiv ℝ u (r • dir (t, s))) (eφ (t, s))) = sin t * (r * (fderiv ℝ u (r • dir (t, s))) (eφ (t, s))) -/ ring)
    --> i : Fin 3  ⊢ HasDerivAt (fun x => (dir (t, x)).ofLp i) ((sin t • eφ (t, s)).ofLp i) s
    fin_cases i
    --> ⊢ HasDerivAt (fun x => (dir (t, x)).ofLp ((fun i => i) ⟨0, ⋯⟩)) ((sin t • eφ (t, s)).ofLp ((fun i => i) ⟨0, ⋯⟩)) s
    exacts [(hasDerivAt_cos s).const_mul (sin t), (hasDerivAt_sin s).const_mul (sin t), (hasDerivAt_const s (cos t)).congr_deriv (by simp [eφ])]
  --> ⊢ ∫ (p : ℝ × ℝ), (r * dd (eθ p) u (r • dir p)) ^ 2 + (r * dd (eφ p) u (r • dir p)) ^ 2 ∂μS = …
  · rw [← integral_sub (cs_S.int (h.grad2.joint.at hr)) (cs_S.int (((h.joint continuous_dir).at hr).fun_pow 2)), ← integral_const_mul]
    --> ⊢ … = ∫ (a : ℝ × ℝ), r ^ 2 * (grad2 u (r • dir a) - dd (dir a) u (r • dir a) ^ 2) ∂μS
    congr 1; ext p
    --> p : ℝ × ℝ  ⊢ … = r ^ 2 * (grad2 u (r • dir p) - dd (dir p) u (r • dir p) ^ 2)
    rw [dd_expand (eθ p), dd_expand (eφ p), dd_expand (dir p)]
    --> ⊢ (r * ∑ a, (eθ p).ofLp a • dd (ee a) u (r • dir p)) ^ 2 + (r * ∑ a, (eφ p).ofLp a • dd (ee a) u (r • dir p)) ^ 2 = r ^ 2 * (grad2 u (r • dir p) - (∑ a, (dir p).ofLp a • dd (ee a) u (r • dir p)) ^ 2)
    generalize r • dir p = x
    --> x : Space
    --> ⊢ (r * ∑ a, (eθ p).ofLp a • dd (ee a) u x) ^ 2 + (r * ∑ a, (eφ p).ofLp a • dd (ee a) u x) ^ 2 = r ^ 2 * (grad2 u x - (∑ a, (dir p).ofLp a • dd (ee a) u x) ^ 2)
    simp [grad2, Fin.sum_univ_three, eθ, eφ, dir]
    --> ⊢ (r * (cos p.1 * cos p.2 * dd (ee 0) u x + cos p.1 * sin p.2 * dd (ee 1) u x + -(sin p.1 * dd (ee 2) u x))) ^ 2 + (r * (-(sin p.2 * dd (ee 0) u x) + cos p.2 * dd (ee 1) u x)) ^ 2 = r ^ 2 * (dd (ee 0) u x ^ 2 + dd (ee 1) u x ^ 2 + dd (ee 2) u x ^ 2 - (sin p.1 * cos p.2 * dd (ee 0) u x + sin p.1 * sin p.2 * dd (ee 1) u x + cos p.1 * dd (ee 2) u x) ^ 2)
    have := sin_sq_add_cos_sq p.1
    --> this : sin p.1 ^ 2 + cos p.1 ^ 2 = 1
    have := sin_sq_add_cos_sq p.2
    --> this : sin p.2 ^ 2 + cos p.2 ^ 2 = 1
    grind

lemma ftc_ray {Ψ f : ℝ → ℝ} {z : ℝ} (hz : 0 < z) (i : IntegrableOn f (Ioi 0)) (c : ∀ t > 0, ContinuousAt Ψ t)
    (d : ∀ t > 0, t ≠ z → ∃ y, HasDerivAt Ψ y t ∧ y ≤ f t) (l0 : Tendsto Ψ (𝓝[>] 0) (𝓝 0))
    (l1 : ∀ᶠ t in atTop, 0 ≤ Ψ t) : 0 ≤ ∫ t in Ioi 0, f t := by
  have a := tendsto_inv_atTop_nhdsGT_zero (𝕜 := ℝ)
  --> a : Tendsto (fun r => r⁻¹) atTop (𝓝[>] 0)
  have cov : AECover (volume.restrict (Ioi (0 : ℝ))) atTop fun t : ℝ => Ioc t⁻¹ t :=
    (aecover_Ioi_of_Ioi tendsto_inv_atTop_zero).inter (aecover_Iic tendsto_id)
  rw [← neg_zero]
  --> ⊢ -0 ≤ ∫ (t : ℝ) in Ioi (-0), f t
  refine le_of_tendsto_of_tendsto (l0.comp a).neg (by simpa using cov.integral_tendsto_of_countably_generated i) ?_
  --> ⊢ (fun x => -(Ψ ∘ fun r => r⁻¹) x) ≤ᶠ[atTop] fun i => ∫ (x : ℝ) in Ioc (max i⁻¹ 0) i, f x
  filter_upwards [l1, eventually_ge_atTop z, a (Ioo_mem_nhdsGT hz)] with t h1 h2 h3
  --> t : ℝ;  h1 : 0 ≤ Ψ t;  h2 : z ≤ t;  h3 : t ∈ (fun r => r⁻¹) ⁻¹' Ioo 0 z
  --> ⊢ -(Ψ ∘ fun r => r⁻¹) t ≤ ∫ (x : ℝ) in Ioc (max t⁻¹ 0) t, f x
  have := ftc_node h3.2.le h2 (fun u h => c u (h3.1.trans_le h.1)) (i.mono_set fun u h => h3.1.trans_le h.1)
    fun u h => d u (h3.1.trans h.1)
  --> this : Ψ t - Ψ ((fun r => r⁻¹) t) ≤ ∫ (t : ℝ) in (fun r => r⁻¹) t..t, f t
  simpa [intervalIntegral.integral_of_le (h3.2.le.trans h2), h3.1.le] using (sub_le_sub_right h1 _).trans this

def wt (k : ℝ) (x : Space) : ℝ := exp (-k * ‖x‖) / ‖x‖

lemma Bd.wt {E : Type} [NormedAddCommGroup E] [NormedSpace ℝ E] {f : Space → E} (h : Bd 0 f) {k} (hk : 0 < k) :
    Bd 2 fun x => wt k x • f x := by
  refine (h.weight (p' := 1) (fun x hx => ?_) 1 fun x hx => ?_).succ <;> have : ‖x‖ ≠ 0 := by simpa
  --> x : Space;  hx : x ≠ 0;  this : ‖x‖ ≠ 0  ⊢ ContinuousAt (fun x => Hole.wt k x • f x) x
  · exact ContinuousAt.smul (f := Hole.wt k) (by unfold Hole.wt; fun_prop (disch := assumption)) (h.cont x hx)
  --> x : Space;  hx : x ≠ 0;  this : ‖x‖ ≠ 0  ⊢ ‖x‖ ^ 1 * ‖Hole.wt k x • f x‖ ≤ 1 * ‖f x‖
  · rw [norm_smul, ← mul_assoc]; gcongr
    --> ⊢ ‖x‖ ^ 1 * ‖Hole.wt k x‖ ≤ 1
    simp [Hole.wt, mul_div_cancel₀, this]; /-> ⊢ 0 ≤ k * ‖x‖ -/ positivity

theorem gap_scalar {u : Space → ℝ} (h : Reg 1 0 u) {k c₁ c₂ : ℝ} (hk : 0 < k) (h1 : 0 ≤ c₁) (h2 : 0 ≤ c₂)
    (o : ∫ x, wt k x * u x = 0) :
    0 ≤ ∫ x, (c₁ + c₂) * grad2 u x + (c₁ * (k ^ 2 - 4 * k / ‖x‖) - c₂ / 4 / ‖x‖ ^ 2) * u x ^ 2 := by
  have hp := pi_pos
  --> hp : 0 < π
  obtain ⟨m, V, hm, hV, H⟩ := cs_S.variance isOpen_Ioi h.b.joint (h.joint continuous_dir)
    (fun r hr p => (h.diff _ (ray_ne hr p)).hasFDerivAt.comp_hasDerivAt r
      (by simpa using (hasDerivAt_id r).smul_const (dir p))) mass_S (by positivity)
  --> m V : ℝ → ℝ;  hm : ∀ (t : ℝ), ∫ (x : ℝ × ℝ), u (t • dir x) ∂μS = 4 * π * m t
  --> hV : ∀ (t : ℝ), ∫ (x : ℝ × ℝ), u (t • dir x) ^ 2 ∂μS = V t + 4 * π * m t ^ 2
  --> H : ∀ t ∈ Ioi 0, ∃ m' V', HasDerivAt m m' t ∧ HasDerivAt V V' t ∧ ∀ (a b : ℝ), 0 ≤ a ^ 2 * (∫ (x : ℝ × ℝ), dd (dir x) u (t • dir x) ^ 2 ∂μS - 4 * π * m' ^ 2) + a * b * V' + b ^ 2 * V t
  obtain ⟨c, hc⟩ : ∃ c, m k⁻¹ = c * exp (-k * k⁻¹) := ⟨_, (div_mul_cancel₀ _ (exp_ne_zero _)).symm⟩
  have i1 : Integrable fun x => (c₁ + c₂) * grad2 u x + (c₁ * (k ^ 2 - 4 * k / ‖x‖) - c₂ / 4 / ‖x‖ ^ 2) * u x ^ 2 :=
    (((((h.grad2.smul (c₁ + c₂)).add (h.b.sq.succ.succ.smul (c₁ * k ^ 2))).add (h.b.sq.div.succ.smul (-4 * k * c₁))).add
      (h.b.sq.div2.smul (-c₂ / 4))).congr fun x _ => by simp only [smul_eq_mul]; ring).int
  have i2 : Integrable fun x => 4 * c * k * c₁ * (wt k x * u x) := (h.b.wt hk).int.const_mul _
  obtain ⟨i, e⟩ := polar (i1.fun_add i2)
  --> i : IntegrableOn (fun r => r ^ 2 • ∫ (p : ℝ × ℝ), (c₁ + c₂) * grad2 u (r • dir p) + (c₁ * (k ^ 2 - 4 * k / ‖r • dir p‖) - c₂ / 4 / ‖r • dir p‖ ^ 2) * u (r • dir p) ^ 2 + 4 * c * k * c₁ * (wt k (r • dir p) * u (r • dir p)) ∂μS) (Ioi 0) volume
  --> e : ∫ (x : Space), (c₁ + c₂) * grad2 u x + (c₁ * (k ^ 2 - 4 * k / ‖x‖) - c₂ / 4 / ‖x‖ ^ 2) * u x ^ 2 + 4 * c * k * c₁ * (wt k x * u x) = ∫ (r : ℝ) in Ioi 0, r ^ 2 • ∫ (p : ℝ × ℝ), (c₁ + c₂) * grad2 u (r • dir p) + (c₁ * (k ^ 2 - 4 * k / ‖r • dir p‖) - c₂ / 4 / ‖r • dir p‖ ^ 2) * u (r • dir p) ^ 2 + 4 * c * k * c₁ * (wt k (r • dir p) * u (r • dir p)) ∂μS
  rw [integral_add i1 i2, integral_const_mul, o, mul_zero, add_zero] at e
  --> e : ∫ (a : Space), (c₁ + c₂) * grad2 u a + (c₁ * (k ^ 2 - 4 * k / ‖a‖) - c₂ / 4 / ‖a‖ ^ 2) * u a ^ 2 = …
  rw [e]
  --> ⊢ 0 ≤ ∫ (r : ℝ) in Ioi 0, r ^ 2 • ∫ (p : ℝ × ℝ), (c₁ + c₂) * grad2 u (r • dir p) + (c₁ * (k ^ 2 - 4 * k / ‖r • dir p‖) - c₂ / 4 / ‖r • dir p‖ ^ 2) * u (r • dir p) ^ 2 + 4 * c * k * c₁ * (wt k (r • dir p) * u (r • dir p)) ∂μS
  have dg (r : ℝ) := (((hasDerivAt_id' r).const_mul (-k)).exp).const_mul c
  --> dg : ∀ (r : ℝ), HasDerivAt (fun y => c * rexp (-k * y)) (c * (rexp (-k * r) * (-k * 1))) r
  have dz (r : ℝ) := ((hasDerivAt_id' r).const_mul k).const_sub 1
  --> dz : ∀ (r : ℝ), HasDerivAt (fun x => 1 - k * x) (-(k * 1)) r
  have Z {r} (h : 1 - k * r = 0) : r = k⁻¹ := by field_simp; /-> ⊢ r * k = 1 -/ linarith
  set W : ℝ × ℝ × ℝ → ℝ := fun p => c₁ * (p.2.1 - 4 * π * p.2.2 ^ 2) - (c₂ / 2 + c₁ * k * p.1) * p.2.1
    - 4 * π * c₁ * k * p.1 * ((p.2.2 - c * exp (-k * p.1)) ^ 2 / (1 - k * p.1)) with hW
  refine ftc_ray (Ψ := fun r => r * W (r, V r + 4 * π * m r ^ 2, m r)) (inv_pos.2 hk) i (fun r hr => ?_) (fun r hr hz => ?_) ?_ ?_
  --> r : ℝ;  hr : r > 0  ⊢ ContinuousAt (fun r => r * W (r, V r + 4 * π * m r ^ 2, m r)) r
  · obtain ⟨m', V', dm, dV, -⟩ := H r hr
    --> m' V' : ℝ;  dm : HasDerivAt m m' r;  dV : HasDerivAt V V' r
    have := dV.continuousAt
    --> this : ContinuousAt V r
    have := dm.continuousAt
    --> this : ContinuousAt m r
    refine continuousAt_id.mul (ContinuousAt.sub (by fun_prop) (ContinuousAt.mul (by fun_prop)
      (node_cont (dm.fun_sub (dg r)) (dz r) fun h0 => ?_)))
    --> h0 : 1 - k * (r, V r + 4 * π * m r ^ 2, m r).1 = 0
    --> ⊢ (r, V r + 4 * π * m r ^ 2, m r).2.2 - c * rexp (-k * (r, V r + 4 * π * m r ^ 2, m r).1) = 0 ∧ -(k * 1) ≠ 0
    exact ⟨by dsimp only at h0 ⊢; rw [Z h0, hc, sub_self], by simp [hk.ne']⟩
  --> r : ℝ;  hr : r > 0;  hz : r ≠ k⁻¹
  --> ⊢ ∃ y, HasDerivAt (fun r => r * W (r, V r + 4 * π * m r ^ 2, m r)) y r ∧ y ≤ …
  · obtain ⟨m', V', dm, dV, P⟩ := H r hr
    --> m' V' : ℝ;  dm : HasDerivAt m m' r;  dV : HasDerivAt V V' r
    --> P : ∀ (a b : ℝ), 0 ≤ a ^ 2 * (∫ (x : ℝ × ℝ), dd (dir x) u (r • dir x) ^ 2 ∂μS - 4 * π * m' ^ 2) + a * b * V' + b ^ 2 * V r
    have z0 : 1 - k * r ≠ 0 := fun h0 => hz (Z h0)
    have d1 := (dm.fun_pow 2).const_mul (4 * π)
    --> d1 : HasDerivAt (fun y => 4 * π * m y ^ 2) (4 * π * (↑2 * m r ^ (2 - 1) * m')) r
    have d2 := dV.fun_add d1
    --> d2 : HasDerivAt (fun i => V i + 4 * π * m i ^ 2) (V' + 4 * π * (↑2 * m r ^ (2 - 1) * m')) r
    have di := hasDerivAt_id' r
    --> di : HasDerivAt (fun x => x) 1 r
    refine ⟨_, di.fun_mul ((((d2.fun_sub d1).const_mul c₁).fun_sub (((di.const_mul _).const_add _).fun_mul d2)).fun_sub
      ((di.const_mul _).fun_mul (((dm.fun_sub (dg r)).fun_pow 2).fun_div (dz r) z0))), ?_⟩
    have S := sub_nonneg.2 (sphere_bound h hr)
    --> S : 0 ≤ r ^ 2 * (∫ (p : ℝ × ℝ), grad2 u (r • dir p) ∂μS - ∫ (p : ℝ × ℝ), dd (dir p) u (r • dir p) ^ 2 ∂μS) - 2 * (∫ (p : ℝ × ℝ), u (r • dir p) ^ 2 ∂μS - (∫ (p : ℝ × ℝ), u (r • dir p) ∂μS) ^ 2 / (4 * π))
    --> ⊢ (long)
    have j {n} {f : Space → ℝ} (h : Bd n f) (c : ℝ) := (cs_S.int (h.joint.at hr)).const_mul c
    --> j : ∀ {n : ℕ} {f : Space → ℝ}, Bd n f → ∀ (c : ℝ), Integrable (fun x => c * f (r • dir x)) μS
    --> ⊢ (long)
    simp only [wt, norm_ray hr, hW]
    rw [integral_add ((j h.grad2 _).fun_add (j h.b.sq _)) ((j h.b _).const_mul _), integral_add (j h.grad2 _) (j h.b.sq _)]
    simp only [integral_const_mul, hm, hV, smul_eq_mul] at S ⊢
    --> S : 0 ≤ … - 2 * (V r + 4 * π * m r ^ 2 - (4 * π * m r) ^ 2 / (4 * π))  ⊢ (long)
    have := add_nonneg (add_nonneg (add_nonneg (add_nonneg (mul_nonneg h1 (P r (k * r - 1))) (mul_nonneg (add_nonneg h1 h2) S))
      (mul_nonneg h2 (P r (1 / 2)))) (mul_nonneg (add_nonneg h2 h2) (P 0 1)))
      (show 0 ≤ 4 * π * (2 * c₁ * k * r * (c * exp (-k * r)) ^ 2 + c₂ * (r * m' + m r / 2) ^ 2 + c₁ * r ^ 2 * (m' + k * m r + k * (m r - c * exp (-k * r)) / (1 - k * r)) ^ 2) by positivity)
    rw [← sub_nonneg]; refine this.trans_eq ?_
    generalize exp (-k * r) = g
    --> g : ℝ  ⊢ (long)
    generalize ∫ p, grad2 u (r • dir p) ∂μS = A
    --> A : ℝ  ⊢ (long)
    generalize ∫ p, dd (dir p) u (r • dir p) ^ 2 ∂μS = K
    --> K : ℝ  ⊢ (long)
    generalize hy : 1 - k * r = y at z0 ⊢
    --> y : ℝ;  hy : 1 - k * r = y;  z0 : y ≠ 0  ⊢ (long)
    norm_num; field_simp; subst hy; /-> z0 : 1 - k * r ≠ 0  ⊢ (long) -/ ring
  --> ⊢ Tendsto (fun r => r * W (r, V r + 4 * π * m r ^ 2, m r)) (𝓝[>] 0) (𝓝 0)
  · obtain ⟨C, hC⟩ := h.b.bd
    --> C : ℝ;  hC : ∀ (x : Space), x ≠ 0 → ‖x‖ ^ 0 * ‖u x‖ ≤ C
    obtain ⟨B, hB⟩ := ((isCompact_Icc (a := 0) (b := k⁻¹ / 2)).prod ((isCompact_closedBall (0 : ℝ) (C ^ 2 * (4 * π))).prod
      (isCompact_closedBall (0 : ℝ) C))).exists_bound_of_continuousOn (f := W) fun p hp => by
        --> p : ℝ × ℝ × ℝ
        --> hp : p ∈ Icc 0 (k⁻¹ / 2) ×ˢ Metric.closedBall 0 (C ^ 2 * (4 * π)) ×ˢ Metric.closedBall 0 C
        --> ⊢ ContinuousWithinAt W (Icc 0 (k⁻¹ / 2) ×ˢ Metric.closedBall 0 (C ^ 2 * (4 * π)) ×ˢ Metric.closedBall 0 C) p
        have : 1 - k * p.1 ≠ 0 := fun h0 => by linarith [Z h0, hp.1.2, inv_pos.2 hk]
        exact ContinuousAt.continuousWithinAt (by simp only [hW]; /-> ⊢ ContinuousAt (fun p => c₁ * (p.2.1 - 4 * π * p.2.2 ^ 2) - (c₂ / 2 + c₁ * k * p.1) * p.2.1 - 4 * π * c₁ * k * p.1 * ((p.2.2 - c * rexp (-k * p.1)) ^ 2 / (1 - k * p.1))) p -/ fun_prop (disch := assumption))
    --> B : ℝ
    --> hB : ∀ x ∈ Icc 0 (k⁻¹ / 2) ×ˢ Metric.closedBall 0 (C ^ 2 * (4 * π)) ×ˢ Metric.closedBall 0 C, ‖W x‖ ≤ B
    refine (tendsto_id.mono_left nhdsWithin_le_nhds).zero_mul_isBoundedUnder_le ⟨B, eventually_map.2 ?_⟩
    --> ⊢ ∀ᶠ (a : ℝ) in 𝓝[Ioi 0] 0, (fun x1 x2 => x1 ≤ x2) (((fun x => ‖x‖) ∘ fun r => W (r, V r + 4 * π * m r ^ 2, m r)) a) B
    filter_upwards [Ioo_mem_nhdsGT (half_pos (inv_pos.2 hk))] with r hr
    --> r : ℝ;  hr : r ∈ Ioo 0 (k⁻¹ / 2)
    --> ⊢ ((fun x => ‖x‖) ∘ fun r => W (r, V r + 4 * π * m r ^ 2, m r)) r ≤ B
    have b (p) : ‖u (r • dir p)‖ ≤ C := by simpa using hC _ (ray_ne hr.1 p)
    refine hB _ ⟨Ioo_subset_Icc_self hr, mem_closedBall_zero_iff.2 ?_, mem_closedBall_zero_iff.2 ?_⟩
    --> ⊢ ‖(r, V r + 4 * π * m r ^ 2, m r).2.1‖ ≤ C ^ 2 * (4 * π)
    · simp only [← hV]; rw [← mass_S]
      --> ⊢ ‖∫ (x : ℝ × ℝ), u (r • dir x) ^ 2 ∂μS‖ ≤ C ^ 2 * μS.real univ
      exact norm_integral_le_of_norm_le_const (.of_forall fun p => by grw [norm_pow, b])
    --> ⊢ ‖(r, V r + 4 * π * m r ^ 2, m r).2.2‖ ≤ C
    · have := norm_integral_le_of_norm_le_const (μ := μS) (.of_forall b)
      --> this : ‖∫ (x : ℝ × ℝ), u (r • dir x) ∂μS‖ ≤ C * μS.real univ
      rw [hm, mass_S, norm_mul, norm_of_nonneg (by positivity)] at this
      --> this : 4 * π * ‖m r‖ ≤ C * (4 * π)
      simp only; /-> ⊢ ‖m r‖ ≤ C -/ nlinarith
  --> ⊢ ∀ᶠ (t : ℝ) in atTop, 0 ≤ t * W (t, V t + 4 * π * m t ^ 2, m t)
  · obtain ⟨R, hR⟩ := h.b.supp
    --> R : ℝ;  hR : ∀ (x : Space), x ≠ 0 → R ≤ ‖x‖ → u x = 0
    filter_upwards [eventually_gt_atTop 0, eventually_ge_atTop R, eventually_ge_atTop (1 / k)] with r hr hr' hk'
    --> r : ℝ;  hr : 0 < r;  hr' : R ≤ r;  hk' : 1 / k ≤ r  ⊢ 0 ≤ r * W (r, V r + 4 * π * m r ^ 2, m r)
    have z (p) : u (r • dir p) = 0 := hR _ (ray_ne hr p) (by rwa [norm_ray hr])
    have : m r = 0 := by simpa [z] using hm r
    have y : 0 ≤ k * r - 1 := by rw [div_le_iff₀ hk] at hk'; /-> hk' : 1 ≤ r * k -/ linarith
    rw [← hV]; simp only [hW]; rw [← neg_sub (k * r) 1, div_neg]
    --> ⊢ 0 ≤ r * (c₁ * (∫ (x : ℝ × ℝ), u (r • dir x) ^ 2 ∂μS - 4 * π * m r ^ 2) - (c₂ / 2 + c₁ * k * r) * ∫ (x : ℝ × ℝ), u (r • dir x) ^ 2 ∂μS - 4 * π * c₁ * k * r * -((m r - c * rexp (-k * r)) ^ 2 / (k * r - 1)))
    simp [z, this]; /-> ⊢ 0 ≤ r * (4 * π * c₁ * k * r * ((c * rexp (-(k * r))) ^ 2 / (k * r - 1))) -/ positivity

end Hole
end

noncomputable section
namespace Hole
open Set Filter Topology Matrix ComplexConjugate
open Complex (I)

/-! ## The energy as a bilinear form -/

abbrev V := Fin 4 → ℂ
structure Par where
  g1 : ℝ
  g2 : ℝ
  g3 : ℝ

def s3 : ℂ := Real.sqrt 3
lemma s3_sq : s3 ^ 2 = 3 := by unfold s3; norm_cast; /-> ⊢ √3 ^ 2 = 3 -/ simp
@[simp] lemma conj_s3 : conj s3 = s3 := by simp [s3]

/-- Polynomial identities in `I` and `√3`. -/
macro "cring" : tactic => `(tactic| (have := s3_sq; have := Complex.I_sq; grobner))

def Mm (g : Par) : Fin 3 → Fin 3 → Matrix (Fin 4) (Fin 4) ℂ :=
  let a : ℂ := g.g1; let b : ℂ := g.g2; let c := s3 * g.g3; let d := s3 * g.g2
  let xy := !![0, 0, I * c, 0; 0, 0, 0, I * c; -I * c, 0, 0, 0; 0, -I * c, 0, 0]
  let xz := !![0, -c, 0, 0; -c, 0, 0, 0; 0, 0, 0, c; 0, 0, c, 0]
  let yz := !![0, I * c, 0, 0; -I * c, 0, 0, 0; 0, 0, 0, -I * c; 0, 0, I * c, 0]
  ![![!![a + b, 0, -d, 0; 0, a - b, 0, -d; -d, 0, a - b, 0; 0, -d, 0, a + b], xy, xz],
    ![xy, !![a + b, 0, d, 0; 0, a - b, 0, d; d, 0, a - b, 0; 0, d, 0, a + b], yz],
    ![xz, yz, !![a - 2 * b, 0, 0, 0; 0, a + 2 * b, 0, 0; 0, 0, a + 2 * b, 0; 0, 0, 0, a - 2 * b]]]

def phys : Par := ⟨1, gamma2, gamma3⟩

lemma spin_eq : spin = ![!![0, s3 / 2, 0, 0; s3 / 2, 0, 1, 0; 0, 1, 0, s3 / 2; 0, 0, s3 / 2, 0],
    !![0, -I * s3 / 2, 0, 0; I * s3 / 2, 0, -I, 0; 0, I, 0, -I * s3 / 2; 0, 0, I * s3 / 2, 0],
    !![3 / 2, 0, 0, 0; 0, 1 / 2, 0, 0; 0, 0, -1 / 2, 0; 0, 0, 0, -3 / 2]] := by
  ext a i j
  --> a : Fin 3;  i j : Fin 4  ⊢ spin a i j = … a i j
  fin_cases a <;> fin_cases i <;> fin_cases j <;> simp [spin, raising, s3, Matrix.transpose_apply] <;> ring

set_option maxHeartbeats 2000000 in
lemma inverseMass_eq (a b) : inverseMass a b = Mm phys a b := by
  have := s3_sq; have := Complex.I_sq
  --> this✝ : s3 ^ 2 = 3;  this : I ^ 2 = -1
  fin_cases a <;> fin_cases b <;> simp [inverseMass, spin_eq, Mm, phys, sq] <;>
    first | (ext i j; fin_cases i <;> fin_cases j <;> simp <;> grobner) | (and_intros <;> grind)

def ip : V →L[ℝ] V →L[ℝ] ℝ := ∑ s, (innerSL ℝ (E := ℂ)).bilinearComp (.proj s : V →L[ℝ] ℂ) (.proj s : V →L[ℝ] ℂ)

lemma ip_re (u v : V) : ip u v = ∑ s, ((u s).re * (v s).re + (u s).im * (v s).im) := by
  simp [ip, mul_comm]
lemma ip_eq (u v : V) : ip u v = (star u ⬝ᵥ v).re := by simp [ip_re, dotProduct]
lemma ip_comm (u v : V) : ip u v = ip v u := by simp [ip_re, mul_comm]
lemma ip_nonneg (u : V) : 0 ≤ ip u u := by simp only [ip_re, ← sq]; /-> ⊢ 0 ≤ ∑ x, ((u x).re ^ 2 + (u x).im ^ 2) -/ positivity
lemma ip_cast (u : V) : (ip u u : ℂ) = ∑ s, conj (u s) * u s := by
  apply Complex.ext <;> simp [ip_re, mul_comm]

def ML (A : Matrix (Fin 4) (Fin 4) ℂ) : V →L[ℝ] V := (A.mulVecLin.restrictScalars ℝ).toContinuousLinearMap
lemma ML_apply (A v) : ML A v = A *ᵥ v := rfl

lemma Mm_herm (g a b) : (Mm g a b)ᴴ = Mm g b a := by
  fin_cases a <;> fin_cases b <;> simp [Mm] <;> ext i j <;> fin_cases i <;> fin_cases j <;> simp [map_ofNat]

lemma ip_adj (A u v) : ip u (ML Aᴴ v) = ip (ML A u) v := by
  simp only [ip_eq, ML_apply, star_mulVec, dotProduct_mulVec]

def ki (A : Matrix (Fin 4) (Fin 4) ℂ) (a b : Fin 3) (ψ χ : Space → V) (x : Space) : ℝ :=
  ip (dd (ee a) ψ x) (ML A (dd (ee b) χ x))
def kin (g : Par) (ψ χ : Space → V) (x : Space) : ℝ := ∑ a, ∑ b, ki (Mm g a b) a b ψ χ x
def en (g : Par) (E : ℝ) (ψ χ : Space → V) (x : Space) : ℝ :=
  kin g ψ χ x / 2 - ip (ψ x) (χ x) / ‖x‖ - E * ip (ψ x) (χ x)
def B (g : Par) (E : ℝ) (ψ χ : Space → V) : ℝ := ∫ x, en g E ψ χ x
def hh (ψ χ : Space → V) : ℝ := ∫ x, ip (ψ x) (χ x) / ‖x‖ ^ 2
def dsq (ψ : Space → V) (x : Space) : ℝ := ∑ a, ip (dd (ee a) ψ x) (dd (ee a) ψ x)
def ell (k : ℝ) (ψ : Space → V) : V := ∫ x, wt k x • ψ x

variable {ψ χ u φ : Space → V} {g : Par} {E k : ℝ}

lemma bd_ki (h : Reg 1 0 ψ) (k : Reg 1 0 χ) (A a b) : Bd 2 (ki A a b ψ χ) := (h.d _).b.bil ((k.d _).b.clm _) ip
lemma bd_kin (h : Reg 1 0 ψ) (k : Reg 1 0 χ) (g) : Bd 2 (kin g ψ χ) := Bd.sum _ fun _ => Bd.sum _ fun _ => bd_ki h k _ _ _
lemma bd_dsq (h : Reg 1 0 ψ) : Bd 2 (dsq ψ) := Bd.sum _ fun _ => (h.d _).b.bil (h.d _).b ip
lemma int0 (h : Bd 0 ψ) (k : Bd 0 χ) : Integrable fun x => ip (ψ x) (χ x) := (h.bil k ip).succ.succ.int
lemma int1 (h : Bd 0 ψ) (k : Bd 0 χ) : Integrable fun x => ip (ψ x) (χ x) / ‖x‖ := (h.bil k ip).div.succ.int
lemma int2 (h : Bd 0 ψ) (k : Bd 0 χ) : Integrable fun x => ip (ψ x) (χ x) / ‖x‖ ^ 2 := (h.bil k ip).div2.int

lemma int_en (h : Reg 1 0 ψ) (k : Reg 1 0 χ) : Integrable (en g E ψ χ) :=
  (((bd_kin h k g).int.div_const 2).sub (int1 h.b k.b)).sub ((int0 h.b k.b).const_mul E)

lemma B_eq (h : Reg 1 0 ψ) (k : Reg 1 0 χ) :
    B g E ψ χ = (∫ x, kin g ψ χ x) / 2 - (∫ x, ip (ψ x) (χ x) / ‖x‖) - E * ∫ x, ip (ψ x) (χ x) := by
  have a := (bd_kin h k g).int.div_const 2
  --> a : Integrable (fun x => kin g ψ χ x / 2) volume
  rw [← integral_div, ← integral_const_mul, ← integral_sub a (int1 h.b k.b)]
  --> ⊢ B g E ψ χ = (∫ (a : Space), kin g ψ χ a / 2 - (ip (ψ a)) (χ a) / ‖a‖) - ∫ (a : Space), E * (ip (ψ a)) (χ a)
  exact integral_sub (a.sub (int1 h.b k.b)) ((int0 h.b k.b).const_mul E)

lemma int_kin (h : Reg 1 0 ψ) (k : Reg 1 0 χ) : ∫ x, kin g ψ χ x = ∑ a, ∑ b, ∫ x, ki (Mm g a b) a b ψ χ x := by
  simp only [kin, ← Finset.sum_product']
  --> ⊢ ∫ (x : Space), ∑ x_1 ∈ Finset.univ ×ˢ Finset.univ, ki (Mm g x_1.1 x_1.2) x_1.1 x_1.2 ψ χ x = ∑ x ∈ Finset.univ ×ˢ Finset.univ, ∫ (x_1 : Space), ki (Mm g x.1 x.2) x.1 x.2 ψ χ x_1
  exact integral_finsetSum _ fun _ _ => (bd_ki h k _ _ _).int

lemma ki_ibp (h : Reg 1 0 ψ) (k : Reg 2 0 χ) (A a b) :
    ∫ x, ki A a b ψ χ x = -∫ x, ip (ψ x) (ML A (dd (ee a) (dd (ee b) χ) x)) :=
  ibp h (k.d (ee b)) (ip.bilinearComp (.id ℝ V) (ML A)) a

def lut (g : Par) (χ : Space → V) (x : Space) : V := ∑ a, ∑ b, ML (Mm g a b) (dd (ee a) (dd (ee b) χ) x)

lemma B_res (h : Reg 1 0 ψ) (k : Reg 2 0 χ) {F : Space → V}
    (e : ∀ x ≠ 0, F x = (-‖x‖ ^ 2 / 2) • lut g χ x - (‖x‖ + E * ‖x‖ ^ 2) • χ x) : B g E ψ χ = hh ψ F := by
  have b (a b) := ((k.d (ee b)).d (ee a)).b.clm (ML (Mm g a b))
  --> b : ∀ (a b : Fin 3), Bd (0 + 1 + 1) fun x => (ML (Mm g a b)) (dd (ee a) (dd (ee b) χ) x)
  have i : Integrable fun x => ip (ψ x) (lut g χ x) := (h.b.bil (Bd.sum _ fun _ => Bd.sum _ fun _ => b _ _) ip).int
  have : ∫ x, kin g ψ χ x = ∫ x, -ip (ψ x) (lut g χ x) := by
    simp only [int_kin h k.one, ki_ibp h k, Finset.sum_neg_distrib, integral_neg, lut, ← Finset.sum_product', map_sum]
    --> ⊢ -∑ x ∈ Finset.univ ×ˢ Finset.univ, ∫ (x_1 : Space), (ip (ψ x_1)) ((ML (Mm g x.1 x.2)) (dd (ee x.1) (dd (ee x.2) χ) x_1)) = -∫ (a : Space), ∑ x ∈ Finset.univ ×ˢ Finset.univ, (ip (ψ a)) ((ML (Mm g x.1 x.2)) (dd (ee x.1) (dd (ee x.2) χ) a))
    rw [integral_finsetSum _ fun _ _ => (h.b.bil (b _ _) ip).int]
  have a := i.fun_neg.div_const 2
  --> a : Integrable (fun x => -(ip (ψ x)) (lut g χ x) / 2) volume
  rw [B_eq h k.one, this, ← integral_div, ← integral_const_mul, ← integral_sub a (int1 h.b k.b),
    ← integral_sub (a.sub' (int1 h.b k.b)) ((int0 h.b k.b).const_mul E)]
  --> ⊢ ∫ (a : Space), -(ip (ψ a)) (lut g χ a) / 2 - (ip (ψ a)) (χ a) / ‖a‖ - E * (ip (ψ a)) (χ a) = hh ψ F
  refine int_congr fun x hx => ?_
  --> x : Space;  hx : x ≠ 0
  --> ⊢ -(ip (ψ x)) (lut g χ x) / 2 - (ip (ψ x)) (χ x) / ‖x‖ - E * (ip (ψ x)) (χ x) = (ip (ψ x)) (F x) / ‖x‖ ^ 2
  have : ‖x‖ ≠ 0 := by simpa
  simp only [e x hx, map_sub, map_smul, smul_eq_mul]; field_simp; /-> ⊢ -((ip (ψ x)) (lut g χ x) * ‖x‖) - 2 * (ip (ψ x)) (χ x) - 2 * (ip (ψ x)) (χ x) * ‖x‖ * E = -((ip (ψ x)) (lut g χ x) * ‖x‖) - 2 * (ip (ψ x)) (χ x) * (1 + ‖x‖ * E) -/ ring

/-- A form that is a sum of squares up to a null Lagrangian. -/
lemma kin_sos (h : Reg 2 0 ψ) (A : Fin 3 → Matrix (Fin 4) (Fin 4) ℂ)
    (e : ∀ a b, (4 : ℝ) • Mm g a b = (A a)ᴴ * A b + (A b)ᴴ * A a) : 0 ≤ ∫ x, kin g ψ ψ x := by
  have i (A a b) := (bd_ki h.one h.one A a b).int
  --> i : ∀ (A : Matrix (Fin 4) (Fin 4) ℂ) (a b : Fin 3), Integrable (ki A a b ψ ψ) volume
  have this (a b : Fin 3) : ∫ x, ki (Mm g a b) a b ψ ψ x = (∫ x, ki ((A a)ᴴ * A b) a b ψ ψ x) / 2 := by
    have s : ∫ x, ki ((A b)ᴴ * A a) a b ψ ψ x = ∫ x, ki ((A b)ᴴ * A a) b a ψ ψ x := by
      rw [ki_ibp h.one h, ki_ibp h.one h, int_congr fun x hx => by rw [h.symm _ _ hx]]
    have t : ki ((A b)ᴴ * A a) b a ψ ψ = ki ((A a)ᴴ * A b) a b ψ ψ := by
      ext x; rw [ki, ip_comm, ← ip_adj]; /-> x : Space  ⊢ (ip (dd (ee a) ψ x)) ((ML ((A b)ᴴ * A a)ᴴ) (dd (ee b) ψ x)) = ki ((A a)ᴴ * A b) a b ψ ψ x -/ simp [ki]
    have : 4 * ∫ x, ki (Mm g a b) a b ψ ψ x = ∫ x, ki ((A a)ᴴ * A b) a b ψ ψ x + ki ((A b)ᴴ * A a) a b ψ ψ x := by
      simp only [ki, ML_apply, ← map_add, ← add_mulVec, ← e, smul_mulVec, map_smul, smul_eq_mul, integral_const_mul]
    rw [integral_add (i _ _ _) (i _ _ _), s, t] at this; /-> this : … = (∫ (a_1 : Space), ki ((A a)ᴴ * A b) a b ψ ψ a_1) + ∫ (x : Space), ki ((A a)ᴴ * A b) a b ψ ψ x -/ linarith
  simp only [int_kin h.one h.one, this, ← Finset.sum_div, ← Finset.sum_product']
  --> ⊢ 0 ≤ (∑ x ∈ Finset.univ ×ˢ Finset.univ, ∫ (x_1 : Space), ki ((A x.1)ᴴ * A x.2) x.1 x.2 ψ ψ x_1) / 2
  rw [← integral_finsetSum _ fun _ _ => i _ _ _]
  --> ⊢ 0 ≤ (∫ (a : Space), ∑ i ∈ Finset.univ ×ˢ Finset.univ, ki ((A i.1)ᴴ * A i.2) i.1 i.2 ψ ψ a) / 2
  refine div_nonneg (integral_nonneg fun x => (ip_nonneg (∑ a, ML (A a) (dd (ee a) ψ x))).trans_eq ?_) two_pos.le
  --> x : Space
  --> ⊢ (ip (∑ a, (ML (A a)) (dd (ee a) ψ x))) (∑ a, (ML (A a)) (dd (ee a) ψ x)) = ∑ i ∈ Finset.univ ×ˢ Finset.univ, ki ((A i.1)ᴴ * A i.2) i.1 i.2 ψ ψ x
  rw [map_sum ip, Finset.sum_product]
  --> ⊢ (∑ x_1, ip ((ML (A x_1)) (dd (ee x_1) ψ x))) (∑ a, (ML (A a)) (dd (ee a) ψ x)) = ∑ x_1, ∑ y, ki ((A (x_1, y).1)ᴴ * A (x_1, y).2) (x_1, y).1 (x_1, y).2 ψ ψ x
  simp [ki, ← ip_adj]; simp [ML_apply]
  --> ⊢ ∑ x_1, ∑ x_2, (ip (dd (ee x_2) ψ x)) (((A x_2)ᴴ * A x_1) *ᵥ dd (ee x_1) ψ x) = ∑ x_1, ∑ y, (ip (dd (ee x_1) ψ x)) (((A x_1)ᴴ * A y) *ᵥ dd (ee y) ψ x)
  exact Finset.sum_comm

lemma adj4 (A : Matrix (Fin 4) (Fin 4) ℂ) : Aᴴ = !![conj (A 0 0), conj (A 1 0), conj (A 2 0), conj (A 3 0);
    conj (A 0 1), conj (A 1 1), conj (A 2 1), conj (A 3 1); conj (A 0 2), conj (A 1 2), conj (A 2 2), conj (A 3 2);
    conj (A 0 3), conj (A 1 3), conj (A 2 3), conj (A 3 3)] := by
  ext i j; /-> i j : Fin 4  ⊢ Aᴴ i j = … i j -/ fin_cases i <;> fin_cases j <;> rfl

set_option maxHeartbeats 2000000 in
lemma kin_pos1 (h : Reg 2 0 ψ) : 0 ≤ ∫ x, kin ⟨1, 1 / 2, 1 / 2⟩ ψ ψ x := by
  refine kin_sos h ![!![-s3, 0, 1, 0; 0, -1, 0, s3; 0, 0, 0, 0; 0, 0, 0, 0],
    !![-I * s3, 0, -I, 0; 0, -I, 0, -I * s3; 0, 0, 0, 0; 0, 0, 0, 0], !![0, 2, 0, 0; 0, 0, 2, 0; 0, 0, 0, 0; 0, 0, 0, 0]] fun a b => ?_
  --> a b : Fin 3  ⊢ (long)
  fin_cases a <;> fin_cases b <;> simp [Mm, adj4, map_ofNat] <;> and_intros <;> cring

set_option maxHeartbeats 2000000 in
lemma kin_pos2 (h : Reg 2 0 ψ) : 0 ≤ ∫ x, kin ⟨1, -1 / 2, 1 / 2⟩ ψ ψ x := by
  refine kin_sos h ![!![-1, 0, -s3, 0; 0, s3, 0, 1; 0, 0, 0, 0; 0, 0, 0, 0],
    !![I, 0, -I * s3, 0; 0, -I * s3, 0, I; 0, 0, 0, 0; 0, 0, 0, 0], !![0, 0, 0, -2; -2, 0, 0, 0; 0, 0, 0, 0; 0, 0, 0, 0]] fun a b => ?_
  --> a b : Fin 3  ⊢ (long)
  fin_cases a <;> fin_cases b <;> simp [Mm, adj4, map_ofNat] <;> and_intros <;> cring

set_option maxHeartbeats 2000000 in
lemma kin_pos3 (ψ) : 0 ≤ ∫ x, kin ⟨1 / 2, 1 / 4, 0⟩ ψ ψ x := by
  refine integral_nonneg fun x => Finset.sum_nonneg fun a _ => Finset.sum_nonneg fun b _ => ?_
  --> x : Space;  a : Fin 3;  x✝¹ : a ∈ Finset.univ;  b : Fin 3;  x✝ : b ∈ Finset.univ
  --> ⊢ 0 ≤ ki (Mm { g1 := 1 / 2, g2 := 1 / 4, g3 := 0 } a b) a b ψ ψ x
  have : Mm ⟨1 / 2, 1 / 4, 0⟩ a b = if a = b then (Mm ⟨1 / 2, 1 / 4, 0⟩ b b)ᴴ * Mm ⟨1 / 2, 1 / 4, 0⟩ b b else 0ᴴ := by
    rw [Mm_herm, adj4]
    fin_cases a <;> fin_cases b <;> simp [Mm] <;> and_intros <;> cring
  rw [this]; split_ifs with e
  --> e : a = b  ⊢ 0 ≤ ki ((Mm … b b)ᴴ * Mm { g1 := 1 / 2, g2 := 1 / 4, g3 := 0 } b b) a b ψ ψ x
  · rw [ki, ML_apply, ← mulVec_mulVec, ← ML_apply, ip_adj, e]; /-> ⊢ 0 ≤ (ip ((ML …) (dd (ee b) ψ x))) (… *ᵥ dd (ee b) ψ x) -/ exact ip_nonneg _
  --> e : ¬a = b  ⊢ 0 ≤ ki 0ᴴ a b ψ ψ x
  · simp [ki, ML_apply]

set_option maxHeartbeats 2000000 in
lemma kin_lin (h : Reg 1 0 ψ) : ∃ y z, ∀ g, ∫ x, kin g ψ ψ x = g.g1 * (∫ x, dsq ψ x) + g.g2 * y + g.g3 * z := by
  refine ⟨∫ x, kin ⟨0, 1, 0⟩ ψ ψ x, ∫ x, kin ⟨0, 0, 1⟩ ψ ψ x, fun g => ?_⟩
  --> g : Par
  --> ⊢ ∫ (x : Space), kin g ψ ψ x = ((g.g1 * ∫ (x : Space), dsq ψ x) + g.g2 * ∫ (x : Space), kin { g1 := 0, g2 := 1, g3 := 0 } ψ ψ x) + g.g3 * ∫ (x : Space), kin { g1 := 0, g2 := 0, g3 := 1 } ψ ψ x
  have e (a b) : Mm g a b = g.g1 • Mm ⟨1, 0, 0⟩ a b + g.g2 • Mm ⟨0, 1, 0⟩ a b + g.g3 • Mm ⟨0, 0, 1⟩ a b := by
    fin_cases a <;> fin_cases b <;> simp [Mm] <;> and_intros <;> ring
  have o (a b v) : ML (Mm ⟨1, 0, 0⟩ a b) v = if a = b then v else 0 := by
    ext i; /-> i : Fin 4  ⊢ (ML (Mm { g1 := 1, g2 := 0, g3 := 0 } a b)) v i = (if a = b then v else 0) i -/ fin_cases a <;> fin_cases b <;> fin_cases i <;> simp [Mm, ML_apply, dotProduct, Fin.sum_univ_four]
  have : dsq ψ = kin ⟨1, 0, 0⟩ ψ ψ := by ext x; /-> x : Space  ⊢ dsq ψ x = kin { g1 := 1, g2 := 0, g3 := 0 } ψ ψ x -/ simp [dsq, kin, ki, o, apply_ite]
  have i (g c) := (bd_kin h h g).int.const_mul c
  --> i : ∀ (g : Par) (c : ℝ), Integrable (fun x => c * kin g ψ ψ x) volume
  simp only [this, ← integral_const_mul]
  --> ⊢ ∫ (x : Space), kin g ψ ψ x = ((∫ (a : Space), g.g1 * kin { g1 := 1, g2 := 0, g3 := 0 } ψ ψ a) + ∫ (a : Space), g.g2 * kin { g1 := 0, g2 := 1, g3 := 0 } ψ ψ a) + ∫ (a : Space), g.g3 * kin { g1 := 0, g2 := 0, g3 := 1 } ψ ψ a
  rw [← integral_add (i _ _) (i _ _), ← integral_add ((i _ _).fun_add (i _ _)) (i _ _)]
  --> ⊢ ∫ (x : Space), kin g ψ ψ x = ∫ (a : Space), … + … + …
  congr 1; ext x
  --> x : Space
  --> ⊢ kin g ψ ψ x = g.g1 * kin { g1 := 1, g2 := 0, g3 := 0 } ψ ψ x + g.g2 * kin { g1 := 0, g2 := 1, g3 := 0 } ψ ψ x + g.g3 * kin { g1 := 0, g2 := 0, g3 := 1 } ψ ψ x
  simp only [kin, ki, e, ML_apply, add_mulVec, smul_mulVec, map_add, map_smul, smul_eq_mul, Finset.sum_add_distrib, Finset.mul_sum]

/-- No hole is heavier than the heaviest. -/
lemma kin_lower (h : Reg 2 0 ψ) {c : ℝ} (h2 : 0 ≤ g.g2) (h3 : 0 ≤ g.g3) (c2 : c + 2 * g.g2 ≤ g.g1) (c3 : c + 2 * g.g3 ≤ g.g1) :
    c * ∫ x, dsq ψ x ≤ ∫ x, kin g ψ ψ x := by
  obtain ⟨y, z, e⟩ := kin_lin h.one
  --> y z : ℝ
  --> e : ∀ (g : Par), ∫ (x : Space), kin g ψ ψ x = (g.g1 * ∫ (x : Space), dsq ψ x) + g.g2 * y + g.g3 * z
  have p0 : 0 ≤ ∫ x, dsq ψ x := integral_nonneg fun x => Finset.sum_nonneg fun _ _ => ip_nonneg _
  have p1 := kin_pos1 h
  --> p1 : 0 ≤ ∫ (x : Space), kin { g1 := 1, g2 := 1 / 2, g3 := 1 / 2 } ψ ψ x
  have p2 := kin_pos2 h
  --> p2 : 0 ≤ ∫ (x : Space), kin { g1 := 1, g2 := -1 / 2, g3 := 1 / 2 } ψ ψ x
  have p3 := kin_pos3 ψ
  --> p3 : 0 ≤ ∫ (x : Space), kin { g1 := 1 / 2, g2 := 1 / 4, g3 := 0 } ψ ψ x
  simp only [e] at p1 p2 p3 ⊢
  --> p1 : 0 ≤ (1 * ∫ (x : Space), dsq ψ x) + 1 / 2 * y + 1 / 2 * z
  --> p2 : 0 ≤ (1 * ∫ (x : Space), dsq ψ x) + -1 / 2 * y + 1 / 2 * z
  --> p3 : 0 ≤ (1 / 2 * ∫ (x : Space), dsq ψ x) + 1 / 4 * y + 0 * z
  --> ⊢ c * ∫ (x : Space), dsq ψ x ≤ (g.g1 * ∫ (x : Space), dsq ψ x) + g.g2 * y + g.g3 * z
  rcases le_total g.g2 g.g3 with l | l
  --> l : g.g2 ≤ g.g3
  · nlinarith [mul_nonneg (add_nonneg h2 h3) p1, mul_nonneg (sub_nonneg.2 l) p2, mul_nonneg (sub_nonneg.2 c3) p0]
  --> l : g.g3 ≤ g.g2
  · nlinarith [mul_nonneg h3 p1, mul_nonneg (sub_nonneg.2 l) p3, mul_nonneg (sub_nonneg.2 c2) p0]

lemma gap_vector (h : Reg 1 0 u) {c₁ c₂ : ℝ} (hk : 0 < k) (h1 : 0 ≤ c₁) (h2 : 0 ≤ c₂) (o : ell k u = 0) :
    0 ≤ (c₁ + c₂) * (∫ x, dsq u x) + c₁ * k ^ 2 * (∫ x, ip (u x) (u x))
      + -(4 * k * c₁) * (∫ x, ip (u x) (u x) / ‖x‖) + -(c₂ / 4) * hh u u := by
  let L (i : Fin 4 × Bool) : V →L[ℝ] ℝ := (if i.2 then Complex.reCLM else Complex.imCLM).comp (.proj i.1)
  have := Finset.sum_nonneg (s := .univ) fun i _ => gap_scalar (h.clm (L i)) hk h1 h2 (by
    --> i : Fin 4 × Bool;  x✝ : i ∈ Finset.univ  ⊢ ∫ (x : Space), wt k x * (L i) (u x) = 0
    have := (L i).integral_comp_comm (h.b.wt hk).int
    --> this : ∫ (x : Space), (L i) (wt k x • u x) = (L i) (∫ (x : Space), wt k x • u x)
    rw [← ell, o] at this
    --> this : ∫ (x : Space), (L i) (wt k x • u x) = (L i) 0
    simpa using this)
  --> this : 0 ≤ ∑ i, ∫ (x : Space), (c₁ + c₂) * grad2 (fun x => (L i) (u x)) x + (c₁ * (k ^ 2 - 4 * k / ‖x‖) - c₂ / 4 / ‖x‖ ^ 2) * (L i) (u x) ^ 2
  have i0 := (bd_dsq h).int.const_mul (c₁ + c₂)
  --> i0 : Integrable (fun x => (c₁ + c₂) * dsq u x) volume
  have i1 := (int0 h.b h.b).const_mul (c₁ * k ^ 2)
  --> i1 : Integrable (fun x => c₁ * k ^ 2 * (ip (u x)) (u x)) volume
  have i2 := (int1 h.b h.b).const_mul (-(4 * k * c₁))
  --> i2 : Integrable (fun x => -(4 * k * c₁) * ((ip (u x)) (u x) / ‖x‖)) volume
  simp only [hh, ← integral_const_mul]
  --> ⊢ 0 ≤ (((∫ (a : Space), (c₁ + c₂) * dsq u a) + ∫ (a : Space), c₁ * k ^ 2 * (ip (u a)) (u a)) + ∫ (a : Space), -(4 * k * c₁) * ((ip (u a)) (u a) / ‖a‖)) + ∫ (a : Space), -(c₂ / 4) * ((ip (u a)) (u a) / ‖a‖ ^ 2)
  rw [← integral_add i0 i1, ← integral_add (i0.fun_add i1) i2, ← integral_add ((i0.fun_add i1).fun_add i2) ((int2 h.b h.b).const_mul _)]
  --> ⊢ 0 ≤ ∫ (a : Space), (c₁ + c₂) * dsq u a + c₁ * k ^ 2 * (ip (u a)) (u a) + … + …
  rw [← integral_finsetSum] at this
  --> this : 0 ≤ ∫ (a : Space), ∑ i, ((c₁ + c₂) * grad2 (fun x => (L i) (u x)) a + (c₁ * (k ^ 2 - 4 * k / ‖a‖) - c₂ / 4 / ‖a‖ ^ 2) * (L i) (u a) ^ 2)
  · refine this.trans_eq (int_congr fun x hx => ?_)
    --> x : Space;  hx : x ≠ 0
    --> ⊢ ∑ i, ((c₁ + c₂) * grad2 (fun x => (L i) (u x)) x + (c₁ * (k ^ 2 - 4 * k / ‖x‖) - c₂ / 4 / ‖x‖ ^ 2) * (L i) (u x) ^ 2) = (c₁ + c₂) * dsq u x + c₁ * k ^ 2 * (ip (u x)) (u x) + -(4 * k * c₁) * ((ip (u x)) (u x) / ‖x‖) + -(c₂ / 4) * ((ip (u x)) (u x) / ‖x‖ ^ 2)
    simp only [grad2, dd_clm (h.diff x hx)]
    --> ⊢ ∑ x_1, ((c₁ + c₂) * ∑ x_2, (L x_1) (dd (ee x_2) u x) ^ 2 + … * (L x_1) (u x) ^ 2) = …
    simp [Fintype.sum_prod_type, L, dsq, ip_re, Fin.sum_univ_four, Fin.sum_univ_three]; ring
  --> ⊢ ∀ i ∈ Finset.univ, Integrable (fun x => (c₁ + c₂) * grad2 (fun x => (L i) (u x)) x + (c₁ * (k ^ 2 - 4 * k / ‖x‖) - c₂ / 4 / ‖x‖ ^ 2) * (L i) (u x) ^ 2) volume
  · intro i _
    --> i : Fin 4 × Bool;  a✝ : i ∈ Finset.univ
    have h := h.clm (L i)
    --> h : Reg 1 0 fun x => (L i) (u x)
    exact (((((h.grad2.smul (c₁ + c₂)).add (h.b.sq.succ.succ.smul (c₁ * k ^ 2))).add (h.b.sq.div.succ.smul (-4 * k * c₁))).add
      (h.b.sq.div2.smul (-c₂ / 4))).congr fun x _ => by simp only [smul_eq_mul]; ring).int

/-- `E` lies below the second level of hydrogen with the heaviest mass, with a part `σ` of the kinetic energy to spare. -/
structure Slack (g : Par) (E σ : ℝ) : Prop where
  neg : E < 0
  pos : 0 < σ
  h2 : 0 ≤ g.g2
  h3 : 0 ≤ g.g3
  c2 : 2 * σ - 1 / (8 * E) + 2 * g.g2 ≤ g.g1
  c3 : 2 * σ - 1 / (8 * E) + 2 * g.g3 ≤ g.g1

lemma gap {σ E'} (s : Slack g E' σ) (le : E ≤ E') (h : Reg 2 0 u) (o : ell (-4 * E') u = 0) :
    σ / 64 * hh u u + 15 / 16 * σ * ∫ x, dsq u x ≤ B g E u u := by
  have n := neg_pos.2 s.neg
  --> n : 0 < -E'
  have n' := s.neg.ne
  --> n' : E' ≠ 0
  have a := gap_vector h.one (c₁ := 1 / (16 * -E')) (c₂ := σ / 16) (by linarith) (by positivity) (by linarith [s.pos]) o
  --> a : 0 ≤ ((((1 / (16 * -E') + σ / 16) * ∫ (x : Space), dsq u x) + 1 / (16 * -E') * (-4 * E') ^ 2 * ∫ (x : Space), (ip (u x)) (u x)) + -(4 * (-4 * E') * (1 / (16 * -E'))) * ∫ (x : Space), (ip (u x)) (u x) / ‖x‖) + -(σ / 16 / 4) * hh u u
  have b := kin_lower h s.h2 s.h3 s.c2 s.c3
  --> b : (2 * σ - 1 / (8 * E')) * ∫ (x : Space), dsq u x ≤ ∫ (x : Space), kin g u u x
  have c : 0 ≤ ∫ x, ip (u x) (u x) := integral_nonneg fun _ => ip_nonneg _
  rw [show 1 / (16 * -E') * (-4 * E') ^ 2 = -E' by field_simp; ring, show 4 * (-4 * E') * (1 / (16 * -E')) = 1 by field_simp; /-> ⊢ 4 ^ 2 = 16 -/ ring,
    show 1 / (16 * -E') = -(1 / (8 * E')) / 2 by field_simp; ring] at a
  --> a : 0 ≤ ((((-(1 / (8 * E')) / 2 + σ / 16) * ∫ (x : Space), dsq u x) + -E' * ∫ (x : Space), (ip (u x)) (u x)) + -1 * …) + -(σ / 16 / 4) * hh u u
  rw [B_eq h.one h.one]; /-> ⊢ … ≤ ((∫ (x : Space), kin g u u x) / 2 - ∫ (x : Space), (ip (u x)) (u x) / ‖x‖) - E * ∫ (x : Space), (ip (u x)) (u x) -/ nlinarith

lemma hh_nonneg (u) : 0 ≤ hh u u := integral_nonneg fun _ => div_nonneg (ip_nonneg _) (sq_nonneg _)

lemma hh_sq (h : Bd 0 u) (k : Bd 0 χ) (t : ℝ) : 0 ≤ hh u u + 2 * t * hh u χ + t ^ 2 * hh χ χ := by
  have a := int2 h h
  --> a : Integrable (fun x => (ip (u x)) (u x) / ‖x‖ ^ 2) volume
  have b := (int2 h k).const_mul (2 * t)
  --> b : Integrable (fun x => 2 * t * ((ip (u x)) (χ x) / ‖x‖ ^ 2)) volume
  simp only [hh, ← integral_const_mul]
  --> ⊢ 0 ≤ ((∫ (x : Space), (ip (u x)) (u x) / ‖x‖ ^ 2) + ∫ (a : Space), 2 * t * ((ip (u a)) (χ a) / ‖a‖ ^ 2)) + ∫ (a : Space), t ^ 2 * ((ip (χ a)) (χ a) / ‖a‖ ^ 2)
  rw [← integral_add a b, ← integral_add (a.fun_add b) ((int2 k k).const_mul _)]
  --> ⊢ 0 ≤ ∫ (a : Space), (ip (u a)) (u a) / ‖a‖ ^ 2 + … + …
  refine (hh_nonneg fun x => u x + t • χ x).trans_eq (int_congr fun x _ => ?_)
  --> x : Space;  x✝ : x ≠ 0
  --> ⊢ (ip ((fun x => u x + t • χ x) x)) ((fun x => u x + t • χ x) x) / ‖x‖ ^ 2 = (ip (u x)) (u x) / ‖x‖ ^ 2 + 2 * t * ((ip (u x)) (χ x) / ‖x‖ ^ 2) + t ^ 2 * ((ip (χ x)) (χ x) / ‖x‖ ^ 2)
  simp [ip_comm (χ x)]; /-> ⊢ ((ip (u x)) (u x) + t * (ip (u x)) (χ x) + t * ((ip (u x)) (χ x) + t * (ip (χ x)) (χ x))) / ‖x‖ ^ 2 = … -/ ring

lemma dd_sum {F : Type} [NormedAddCommGroup F] [NormedSpace ℝ F] {ι} (s : Finset ι) {f : ι → Space → F} {x}
    (h : ∀ i, DifferentiableAt ℝ (f i) x) (v) : dd v (fun x => ∑ i ∈ s, f i x) x = ∑ i ∈ s, dd v (f i) x := by
  simp [dd, fderiv_fun_sum fun i _ => h i]

/-- `F` is minus the angular Laplacian of `η`, whose tangential gradient is `G`. -/
structure Tan (η F : Space → V) (G : Fin 3 → Space → V) (w : Space → V) : Prop where
  r1 : Reg 1 0 η
  r2 : ∀ a, Reg 1 1 (G a)
  tan : ∀ x : Space, x ≠ 0 → ∑ a, x a • G a x = 0
  grad : ∀ x : Space, x ≠ 0 → ∀ a, dd (ee a) η x = G a x + x a • w x
  div : ∀ x ≠ 0, F x = (-‖x‖ ^ 2) • ∑ a, dd (ee a) (G a) x

lemma Tan.sum {ι} (s : Finset ι) {η F : ι → Space → V} (h : ∀ i, ∃ G w, Tan (η i) (F i) G w) :
    ∃ G w, Tan (fun x => ∑ i ∈ s, η i x) (fun x => ∑ i ∈ s, F i x) G w := by
  choose G w h using h
  --> G : ι → Fin 3 → Space → V;  w : ι → Space → V;  h : ∀ (i : ι), Tan (η i) (F i) (G i) (w i)
  refine ⟨fun a x => ∑ i ∈ s, G i a x, fun x => ∑ i ∈ s, w i x, Reg.sum _ fun i => (h i).r1,
    fun a => Reg.sum _ fun i => (h i).r2 a, fun x hx => ?_, fun x hx a => ?_, fun x hx => ?_⟩
  --> x : Space;  hx : x ≠ 0  ⊢ ∑ a, x.ofLp a • ∑ i ∈ s, G i a x = 0
  · simp only [Finset.smul_sum]; rw [Finset.sum_comm]; /-> ⊢ ∑ y ∈ s, ∑ x_1, x.ofLp x_1 • G y x_1 x = 0 -/ simp [(h _).tan x hx]
  --> x : Space;  hx : x ≠ 0;  a : Fin 3
  --> ⊢ dd (ee a) (fun x => ∑ i ∈ s, η i x) x = ∑ i ∈ s, G i a x + x.ofLp a • ∑ i ∈ s, w i x
  · simp [dd_sum s fun i => (h i).r1.diff x hx, (h _).grad x hx, Finset.smul_sum, Finset.sum_add_distrib]
  --> x : Space;  hx : x ≠ 0  ⊢ ∑ i ∈ s, F i x = -‖x‖ ^ 2 • ∑ a, dd (ee a) (fun x => ∑ i ∈ s, G i a x) x
  · simp only [dd_sum s fun i => ((h i).r2 _).diff x hx, (h _).div x hx, ← Finset.smul_sum]; /-> ⊢ -‖x‖ ^ 2 • ∑ x_1 ∈ s, ∑ a, dd (ee a) (G x_1 a) x = -‖x‖ ^ 2 • ∑ x_1, ∑ i ∈ s, dd (ee x_1) (G i x_1) x -/ rw [Finset.sum_comm]

lemma Tan.bound {η F G w} (T : Tan η F G w) (h : Reg 1 0 u) (t : ℝ) :
    0 ≤ (∫ x, dsq u x) + 2 * t * hh u F + t ^ 2 * hh η F := by
  have e {u} (h : Reg 1 0 u) : hh u F = ∫ x, ∑ a, ip (dd (ee a) u x) (G a x) := by
    rw [integral_finsetSum _ fun a _ => ((h.d _).b.bil (T.r2 a).b ip).int]
    --> ⊢ hh u F = ∑ i, ∫ (a : Space), (ip (dd (ee i) u a)) (G i a)
    simp only [ibp h (T.r2 _), Finset.sum_neg_distrib]
    --> ⊢ hh u F = -∑ x, ∫ (x_1 : Space), (ip (u x_1)) (dd (ee x) (G x) x_1)
    rw [← integral_finsetSum _ fun a _ => (h.b.bil ((T.r2 a).d _).b ip).int, ← integral_neg]
    --> ⊢ hh u F = ∫ (a : Space), -∑ i, (ip (u a)) (dd (ee i) (G i) a)
    refine int_congr fun x hx => ?_
    --> x : Space;  hx : x ≠ 0  ⊢ (ip (u x)) (F x) / ‖x‖ ^ 2 = -∑ i, (ip (u x)) (dd (ee i) (G i) x)
    have : ‖x‖ ≠ 0 := by simpa
    simp only [T.div x hx, map_smul, map_sum, smul_eq_mul]; /-> ⊢ (-‖x‖ ^ 2 * ∑ x_1, (ip (u x)) (dd (ee x_1) (G x_1) x)) / ‖x‖ ^ 2 = -∑ i, (ip (u x)) (dd (ee i) (G i) x) -/ field_simp
  have i {u} (h : Reg 1 0 u) (c : ℝ) : Integrable fun x => c * ∑ a, ip (dd (ee a) u x) (G a x) :=
    (Bd.sum _ fun a => (h.d _).b.bil (T.r2 a).b ip).int.const_mul c
  simp only [e h, e T.r1, ← integral_const_mul]
  --> ⊢ 0 ≤ ((∫ (x : Space), dsq u x) + ∫ (a : Space), 2 * t * ∑ a_1, (ip (dd (ee a_1) u a)) (G a_1 a)) + ∫ (a : Space), t ^ 2 * ∑ a_1, (ip (dd (ee a_1) η a)) (G a_1 a)
  rw [← integral_add (bd_dsq h).int (i h _), ← integral_add ((bd_dsq h).int.fun_add (i h _)) (i T.r1 _)]
  --> ⊢ 0 ≤ ∫ (a : Space), dsq u a + … + …
  refine integral_nonneg_of_ae (ae_ne0.mono fun x hx => ?_)
  --> x : Space;  hx : x ≠ 0  ⊢ 0 x ≤ (fun a => …) x
  have z := congrArg (ip (w x)) (T.tan x hx)
  --> z : (ip (w x)) (∑ a, x.ofLp a • G a x) = (ip (w x)) 0
  refine (Finset.sum_nonneg (s := .univ) fun a _ => ip_nonneg (dd (ee a) u x + t • G a x)).trans_eq ?_
  --> ⊢ ∑ i, (ip (dd (ee i) u x + t • G i x)) (dd (ee i) u x + t • G i x) = …
  simp [T.grad x hx, dsq, Fin.sum_univ_three, ip_comm (G _ x) (dd _ u x)] at z ⊢
  --> z : x.ofLp 0 * (ip (w x)) (G 0 x) + x.ofLp 1 * (ip (w x)) (G 1 x) + x.ofLp 2 * (ip (w x)) (G 2 x) = 0
  --> ⊢ (long)
  linear_combination -t ^ 2 * z

lemma B_symm (ψ χ) : B g E ψ χ = B g E χ ψ := by
  refine int_congr fun x _ => ?_
  --> x : Space;  x✝ : x ≠ 0  ⊢ en g E ψ χ x = en g E χ ψ x
  simp only [en, ip_comm (ψ x), kin]
  --> ⊢ (∑ a, ∑ b, ki (Mm g a b) a b ψ χ x) / 2 - (ip (χ x)) (ψ x) / ‖x‖ - E * (ip (χ x)) (ψ x) = (∑ a, ∑ b, ki (Mm g a b) a b χ ψ x) / 2 - (ip (χ x)) (ψ x) / ‖x‖ - E * (ip (χ x)) (ψ x)
  rw [Finset.sum_comm]; congr 4; ext a; congr 1; ext b
  --> a b : Fin 3  ⊢ ki (Mm g b a) b a ψ χ x = ki (Mm g a b) a b χ ψ x
  rw [ki, ← Mm_herm, ip_adj, ip_comm, ki]

lemma B_comb {n} {ψ : Fin n → Space → V} (h : ∀ i, Reg 2 0 (ψ i)) (c : Fin n → ℝ) :
    B g E (fun x => ∑ i, c i • ψ i x) (fun x => ∑ i, c i • ψ i x) = ∑ i, ∑ j, c i * c j * B g E (ψ j) (ψ i) := by
  simp only [B, ← integral_const_mul, ← Finset.sum_product']
  --> ⊢ ∫ (x : Space), en g E (fun x => ∑ i, c i • ψ i x) (fun x => ∑ i, c i • ψ i x) x = ∑ x ∈ Finset.univ ×ˢ Finset.univ, ∫ (a : Space), c x.1 * c x.2 * en g E (ψ x.2) (ψ x.1) a
  rw [← integral_finsetSum _ fun _ _ => (int_en (h _).one (h _).one).const_mul _]
  --> ⊢ … = ∫ (a : Space), ∑ i ∈ Finset.univ ×ˢ Finset.univ, c i.1 * c i.2 * en g E (ψ i.2) (ψ i.1) a
  refine int_congr fun x hx => ?_
  --> x : Space;  hx : x ≠ 0
  --> ⊢ … = ∑ i ∈ Finset.univ ×ˢ Finset.univ, c i.1 * c i.2 * en g E (ψ i.2) (ψ i.1) x
  simp only [en, kin, ki, dd_sum _ fun i => ((h i).smul (c i)).diff x hx, dd_smul ((h _).diff x hx), Fin.sum_univ_three, Finset.sum_product]
  simp [Finset.mul_sum, Finset.sum_div, ← Finset.sum_add_distrib, ← Finset.sum_sub_distrib]
  exact Finset.sum_congr rfl fun _ _ => Finset.sum_congr rfl fun _ _ => by ring

lemma ell_comb (hk : 0 < k) {n} {ψ : Fin n → Space → V} (h : ∀ i, Reg 2 0 (ψ i)) (c : Fin n → ℝ) :
    ell k (fun x => ∑ i, c i • ψ i x) = ∑ i, c i • ell k (ψ i) := by
  simp only [ell, ← integral_smul, Finset.smul_sum, smul_comm (wt k _)]
  --> ⊢ ∫ (x : Space), ∑ x_1, c x_1 • wt k x • ψ x_1 x = ∑ i, ∫ (a : Space), c i • wt k a • ψ i a
  exact integral_finsetSum _ fun i _ => (((h i).b.wt hk).smul _).int

/-! ## Symmetry: one member of the quartet is enough -/

def Ach (g : Par) (E k : ℝ) (c : V) (q : ℝ) := ∃ ψ, Reg 2 0 ψ ∧ ell k ψ = c ∧ B g E ψ ψ = q

lemma Ach.mix (hk : 0 < k) {n} {c : Fin n → V} {q} (h : ∀ i, Ach g E k (c i) q) :
    ∃ b : Fin n → Fin n → ℝ, (∀ i, b i i = q) ∧ ∀ x : Fin n → ℝ, Ach g E k (∑ i, x i • c i) (∑ i, ∑ j, x i * x j * b i j) := by
  choose ψ a b c using h
  --> ψ : Fin n → Space → V;  a : ∀ (i : Fin n), Reg 2 0 (ψ i);  b : ∀ (i : Fin n), ell k (ψ i) = c✝ i
  --> c : ∀ (i : Fin n), B g E (ψ i) (ψ i) = q
  --> ⊢ ∃ b, (∀ (i : Fin n), b i i = q) ∧ ∀ (x : Fin n → ℝ), Ach g E k (∑ i, x i • c✝ i) (∑ i, ∑ j, x i * x j * b i j)
  exact ⟨fun i j => B g E (ψ j) (ψ i), c, fun x => ⟨_, Reg.sum _ fun i => (a i).smul (x i), by simp [ell_comb hk a, b], B_comb a x⟩⟩

lemma Ach.sym (hk : 0 < k) {c q} (h : Ach g E k c q) (U : V → V) (t : ℝ) (σ : Equiv.Perm (Fin 3)) (ε : Fin 3 → ℝ)
    (hε : ∀ a, ε a * ε a = 1) (lin : IsLinearMap ℝ U) (n : ∀ v, (ip (U v) (U v) : ℂ) = t * ip v v)
    (m : ∀ v a b, Mm g a b *ᵥ U v = (ε a * ε b) • U (Mm g (σ a) (σ b) *ᵥ v)) : Ach g E k (U c) (t * q) := by
  obtain ⟨U, rfl⟩ : ∃ L : V →L[ℝ] V, L = U := ⟨(lin.mk' U).toContinuousLinearMap, rfl⟩
  norm_cast at n
  --> n : ∀ (v : V), (ip (U v)) (U v) = t * (ip v) v
  have n (u v) : ip (U u) (U v) = t * ip u v := by
    have := n (u + v)
    --> this : (ip (U (u + v))) (U (u + v)) = t * (ip (u + v)) (u + v)
    simp [n, ip_comm v u, ip_comm (U v) (U u)] at this; /-> this : t * (ip u) u + (ip (U u)) (U v) + ((ip (U u)) (U v) + t * (ip v) v) = t * ((ip u) u + (ip u) v + ((ip u) v + (ip v) v)) -/ linarith
  obtain ⟨O, hO⟩ : ∃ O : Space ≃ₗᵢ[ℝ] Space, ∀ a, O (ee a) = ε a • ee (σ a) := by
    refine ⟨(LinearIsometryEquiv.piLpCongrRight 2 fun a => if ε a = 1 then .refl ℝ ℝ else .neg ℝ).trans
      (LinearIsometryEquiv.piLpCongrLeft 2 ℝ ℝ σ), fun a => ?_⟩
    --> a : Fin 3
    --> ⊢ ((LinearIsometryEquiv.piLpCongrRight 2 fun a => if ε a = 1 then LinearIsometryEquiv.refl ℝ ℝ else LinearIsometryEquiv.neg ℝ).trans (LinearIsometryEquiv.piLpCongrLeft 2 ℝ ℝ σ)) (ee a) = ε a • ee (σ a)
    ext i
    --> i : Fin 3  ⊢ (… (ee a)).ofLp i = (ε a • ee (σ a)).ofLp i
    obtain ⟨i, rfl⟩ := σ.surjective i
    --> ⊢ … (σ i) = (ε a • ee (σ a)).ofLp (σ i)
    by_cases e : i = a <;> rcases mul_self_eq_one_iff.1 (hε a) with z | z <;> simp [e, z]
    --> e : i = a;  z : ε a = -1
    --> ⊢ (if -1 = 1 then LinearIsometryEquiv.refl ℝ ℝ else LinearIsometryEquiv.neg ℝ) 1 = -1
    norm_num
  obtain ⟨ψ, h, rfl, rfl⟩ := h
  --> ψ : Space → V;  h : Reg 2 0 ψ  ⊢ Ach g E k (U (ell k ψ)) (t * B g E ψ ψ)
  refine ⟨_, (h.iso O).clm U, ?_, ?_⟩
  --> ⊢ (ell k fun x => U (ψ (O x))) = U (ell k ψ)
  · rw [ell, ell, ← U.integral_comp_comm (h.b.wt hk).int, ← integral_comp O fun x => U _]; /-> ⊢ ∫ (x : Space), wt k x • U (ψ (O x)) = ∫ (x : Space), U (wt k (O x) • ψ (O x)) -/ simp [wt]
  --> ⊢ (B g E (fun x => U (ψ (O x))) fun x => U (ψ (O x))) = t * B g E ψ ψ
  · rw [B, B, ← integral_comp O (en g E ψ ψ), ← integral_const_mul]
    --> ⊢ ∫ (x : Space), en g E (fun x => U (ψ (O x))) (fun x => U (ψ (O x))) x = ∫ (a : Space), t * en g E ψ ψ (O a)
    refine int_congr fun x hx => ?_
    --> x : Space;  hx : x ≠ 0
    --> ⊢ en g E (fun x => U (ψ (O x))) (fun x => U (ψ (O x))) x = t * en g E ψ ψ (O x)
    have : kin g (fun x => U (ψ (O x))) (fun x => U (ψ (O x))) x = t * kin g ψ ψ (O x) := by
      simp only [kin, Finset.mul_sum]
      --> ⊢ ∑ a, ∑ b, ki (Mm g a b) a b (fun x => U (ψ (O x))) (fun x => U (ψ (O x))) x = ∑ x_1, ∑ i, t * ki (Mm g x_1 i) x_1 i ψ ψ (O x)
      refine Fintype.sum_equiv σ _ _ fun a => Fintype.sum_equiv σ _ _ fun b => ?_
      --> a b : Fin 3  ⊢ … = t * ki (Mm g (σ a) (σ b)) (σ a) (σ b) ψ ψ (O x)
      simp only [ki, dd_clm ((h.iso O).diff x hx), dd_iso, hO, ML_apply, m]
      --> ⊢ (ip (U (dd (ε a • ee (σ a)) ψ (O x)))) ((ε a * ε b) • U (Mm g (σ a) (σ b) *ᵥ dd (ε b • ee (σ b)) ψ (O x))) = t * (ip (dd (ee (σ a)) ψ (O x))) (Mm g (σ a) (σ b) *ᵥ dd (ee (σ b)) ψ (O x))
      simp [dd, mulVec_smul, n]
      --> ⊢ ε a * ε b * (ε b * (ε a * (t * (ip ((fderiv ℝ ψ (O x)) (ee (σ a)))) (Mm g (σ a) (σ b) *ᵥ (fderiv ℝ ψ (O x)) (ee (σ b)))))) = t * (ip ((fderiv ℝ ψ (O x)) (ee (σ a)))) (Mm g (σ a) (σ b) *ᵥ (fderiv ℝ ψ (O x)) (ee (σ b)))
      have := hε a; have := hε b; /-> this✝ : ε a * ε a = 1;  this : ε b * ε b = 1 -/ grobner
    simp only [en, this, n, O.norm_map]; /-> ⊢ t * kin g ψ ψ (O x) / 2 - t * (ip (ψ (O x))) (ψ (O x)) / ‖x‖ - E * (t * (ip (ψ (O x))) (ψ (O x))) = t * (kin g ψ ψ (O x) / 2 - (ip (ψ (O x))) (ψ (O x)) / ‖x‖ - E * (ip (ψ (O x))) (ψ (O x))) -/ ring

macro "linear_tac" : tactic =>
  `(tactic| (constructor <;> intros <;> ext i <;> fin_cases i <;> simp <;> ring))
macro "commute_tac" : tactic => `(tactic| (intro v a b; fin_cases a <;> fin_cases b <;>
  simp [Mm, vecHead, vecTail, dotProduct, Fin.sum_univ_four, Equiv.swap_apply_def, map_ofNat, funext_iff, Fin.forall_fin_succ] <;> and_intros <;> cring))

set_option maxHeartbeats 2000000 in
lemma Ach.quat (hk : 0 < k) {c q} (h : Ach g E k c q) (a b : ℂ) : Ach g E k
    ![a * c 0 + b * conj (c 3), a * c 1 - b * conj (c 2), a * c 2 + b * conj (c 1), a * c 3 - b * conj (c 0)]
    ((Complex.normSq a + Complex.normSq b) * q) :=
  h.sym hk (fun c => ![a * c 0 + b * conj (c 3), a * c 1 - b * conj (c 2), a * c 2 + b * conj (c 1), a * c 3 - b * conj (c 0)])
    _ 1 1 (by simp) (by linear_tac) (fun v => by simp [ip_cast, Fin.sum_univ_four, Complex.normSq_eq_conj_mul_self]; ring) (by commute_tac)

set_option maxHeartbeats 2000000 in
lemma Ach.four (hk : 0 < k) {c q} (h : Ach g E k c q) : Ach g E k ![c 0, I * c 1, -c 2, -I * c 3] q :=
  one_mul q ▸ h.sym hk (fun c => ![c 0, I * c 1, -c 2, -I * c 3]) 1 (Equiv.swap 0 1) ![-1, 1, 1]
    (by simp [Fin.forall_fin_succ]) (by linear_tac) (fun v => by simp [ip_cast, Fin.sum_univ_four]; cring) (by commute_tac)

def U3 (c : V) : V := ![c 0 + s3 * c 1 + s3 * c 2 + c 3, I * (s3 * c 0 + c 1 - c 2 - s3 * c 3),
  -s3 * c 0 + c 1 + c 2 - s3 * c 3, I * (-c 0 + s3 * c 1 - s3 * c 2 + c 3)]

set_option maxHeartbeats 2000000 in
lemma Ach.three (hk : 0 < k) {c q} (h : Ach g E k c q) : Ach g E k (U3 c) (8 * q) :=
  h.sym hk U3 8 ⟨![1, 2, 0], ![2, 0, 1], by decide, by decide⟩ 1 (by simp) (by unfold U3; /-> ⊢ IsLinearMap ℝ fun c => ![c 0 + s3 * c 1 + s3 * c 2 + c 3, I * (s3 * c 0 + c 1 - c 2 - s3 * c 3), -s3 * c 0 + c 1 + c 2 - s3 * c 3, I * (-c 0 + s3 * c 1 - s3 * c 2 + c 3)] -/ linear_tac)
    (fun v => by simp [ip_cast, Fin.sum_univ_four, U3]; cring) (by unfold U3; commute_tac)

lemma Ach.cast {c q c' q'} (h : Ach g E k c q) (a : c = c') (b : q = q') : Ach g E k c' q' := a ▸ b ▸ h

lemma Ach.rot (hk : 0 < k) {x y q : ℝ} (h : Ach g E k ![x, 0, y, 0] q) :
    Ach g E k ![((-x - √3 * y) / 2 : ℝ), 0, ((√3 * x - y) / 2 : ℝ), 0] q := by
  refine ((h.three hk).quat hk (-1 / 4) (I / 4)).cast ?_ (by norm_num; /-> ⊢ 1 / 8 * (8 * q) = q -/ ring)
  --> ⊢ ![-1 / 4 * U3 ![↑x, 0, ↑y, 0] 0 + I / 4 * (starRingEnd ℂ) (U3 ![↑x, 0, ↑y, 0] 3), -1 / 4 * U3 ![↑x, 0, ↑y, 0] 1 - I / 4 * (starRingEnd ℂ) (U3 ![↑x, 0, ↑y, 0] 2), -1 / 4 * U3 ![↑x, 0, ↑y, 0] 2 + I / 4 * (starRingEnd ℂ) (U3 ![↑x, 0, ↑y, 0] 1), -1 / 4 * U3 ![↑x, 0, ↑y, 0] 3 - I / 4 * (starRingEnd ℂ) (U3 ![↑x, 0, ↑y, 0] 0)] = …
  simp [U3, show ((√3 : ℝ) : ℂ) = s3 from rfl]; /-> ⊢ -1 / 4 * (↑x + s3 * ↑y) + -(I / 4 * (I * (-↑x - s3 * ↑y))) = (-↑x - s3 * ↑y) / 2 ∧ -1 / 4 * (I * (s3 * ↑x - ↑y)) - I / 4 * (-(s3 * ↑x) + ↑y) = 0 ∧ -1 / 4 * (-(s3 * ↑x) + ↑y) + -(I / 4 * (I * (s3 * ↑x - ↑y))) = (s3 * ↑x - ↑y) / 2 ∧ -1 / 4 * (I * (-↑x - s3 * ↑y)) - I / 4 * (↑x + s3 * ↑y) = 0 -/ and_intros <;> cring

theorem quartet (hk : 0 < k) (base : ∀ (t q : ℝ), Ach g E k ![t, 0, 0, 0] q → 0 ≤ q) {c q} (h : Ach g E k c q) : 0 ≤ q := by
  have r3 : √3 ^ 2 = 3 := by simp
  have g1 (x y q : ℝ) (e : y = 0 ∨ y = √3 * x ∨ y = -√3 * x) (h : Ach g E k ![x, 0, y, 0] q) : 0 ≤ q := by
    have b {x y : ℝ} (h : Ach g E k ![x, 0, y, 0] q) (e : y = 0) : 0 ≤ q := base x q (by simpa [e] using h)
    rcases e with e | e | e
    --> e : y = 0
    exacts [b h e, b (h.rot hk) (by rw [e]; ring), b ((h.rot hk).rot hk) (by grobner)]
  have g2 (y q : ℝ) (h : Ach g E k ![(0 : ℝ), 0, y, 0] q) : 0 ≤ q := by
    have mix {a b c : V} (ha : Ach g E k a q) (hb : Ach g E k b q) (hc : Ach g E k c q) :=
      Ach.mix (g := g) (E := E) hk (c := ![a, b, c]) (q := q) (by intro i; /-> h✝ : Ach g E k c✝ q✝;  a b : V;  ha : Ach g E k a q;  hb : Ach g E k b q;  hc : Ach g E k c q;  i : Fin (Nat.succ 0).succ.succ  ⊢ Ach g E k (![a, b, c] i) q -/ fin_cases i <;> assumption)
    --> mix : ∀ {a b c : V}, Ach g E k a q → Ach g E k b q → Ach g E k c q → ∃ b_1, (∀ (i : Fin (Nat.succ 0).succ.succ), b_1 i i = q) ∧ ∀ (x : Fin (Nat.succ 0).succ.succ → ℝ), Ach g E k (∑ i, x i • ![a, b, c] i) (∑ i, ∑ j, x i * x j * b_1 i j)
    obtain ⟨b, d, m⟩ := mix h (h.rot hk) ((h.rot hk).rot hk)
    --> b : Fin (Nat.succ 0).succ.succ → Fin (Nat.succ 0).succ.succ → ℝ
    --> d : ∀ (i : Fin (Nat.succ 0).succ.succ), b i i = q
    --> m : ∀ (x : Fin (Nat.succ 0).succ.succ → ℝ), Ach g E k (∑ i, x i • ![![↑0, 0, ↑y, 0], ![↑((-0 - √3 * y) / 2), 0, ↑((√3 * 0 - y) / 2), 0], ![↑((-((-0 - √3 * y) / 2) - √3 * ((√3 * 0 - y) / 2)) / 2), 0, ↑((√3 * ((-0 - √3 * y) / 2) - (√3 * 0 - y) / 2) / 2), 0]] i) (∑ i, ∑ j, x i * x j * b i j)
    have e : ((√3 : ℝ) : ℂ) = s3 := rfl
    have a1 := g1 0 0 _ (by simp) ((m ![1, 1, 1]).cast (by simp [Fin.sum_univ_three, e]; and_intros <;> cring) rfl)
    --> a1 : 0 ≤ ∑ i, ∑ j, ![1, 1, 1] i * ![1, 1, 1] j * b i j
    have a2 := g1 (-√3 * y) 0 _ (by simp) ((m ![0, 1, -1]).cast (by simp [Fin.sum_univ_three, e]; and_intros <;> cring) rfl)
    --> a2 : 0 ≤ ∑ i, ∑ j, ![0, 1, -1] i * ![0, 1, -1] j * b i j
    have a3 := g1 (√3 * y / 2) (3 * y / 2) _ (.inr (.inl (by grobner))) ((m ![1, -1, 0]).cast (by simp [Fin.sum_univ_three, e]; and_intros <;> cring) rfl)
    --> a3 : 0 ≤ ∑ i, ∑ j, ![1, -1, 0] i * ![1, -1, 0] j * b i j
    have a4 := g1 (-√3 * y / 2) (3 * y / 2) _ (.inr (.inr (by grobner))) ((m ![1, 0, -1]).cast (by simp [Fin.sum_univ_three, e]; and_intros <;> cring) rfl)
    --> a4 : 0 ≤ ∑ i, ∑ j, ![1, 0, -1] i * ![1, 0, -1] j * b i j
    simp [Fin.sum_univ_three, d] at a1 a2 a3 a4; /-> a1 : 0 ≤ q + b 0 1 + b 0 2 + (b 1 0 + q + b 1 2) + (b 2 0 + b 2 1 + q);  a2 : 0 ≤ q + -b 1 2 + (-b 2 1 + q);  a3 : 0 ≤ q + -b 0 1 + (-b 1 0 + q);  a4 : 0 ≤ q + -b 0 2 + (-b 2 0 + q) -/ linarith
  have g0 (q) (h : Ach g E k ![0, 0, 0, 0] q) : 0 ≤ q := base 0 q h
  have g3 (a : ℂ) (q) (h : Ach g E k ![a, 0, 0, 0] q) : 0 ≤ q := by
    by_cases z : a = 0; /-> z : a = 0 -/ exact g0 q (by simpa only [z] using h)
    --> z : ¬a = 0
    have := base (Complex.normSq a) _ ((h.quat hk (conj a) 0).cast (by simp [Complex.normSq_eq_conj_mul_self]) rfl)
    --> this : 0 ≤ (Complex.normSq ((starRingEnd ℂ) a) + Complex.normSq 0) * q
    simpa [z] using this
  have g4 (a : ℂ) (q) (h : Ach g E k ![0, 0, a, 0] q) : 0 ≤ q := by
    by_cases z : a = 0; exact g0 q (by simpa only [z] using h)
    --> z : ¬a = 0
    have := g2 (Complex.normSq a) _ ((h.quat hk (conj a) 0).cast (by simp [Complex.normSq_eq_conj_mul_self]) rfl)
    --> this : 0 ≤ (Complex.normSq ((starRingEnd ℂ) a) + Complex.normSq 0) * q
    simpa [z] using this
  have split {c c' q} (h : Ach g E k c q) (h' : Ach g E k c' q) (a : ∀ q, Ach g E k (c + c') q → 0 ≤ q)
      (a' : ∀ q, Ach g E k (c - c') q → 0 ≤ q) : 0 ≤ q := by
    obtain ⟨b, d, m⟩ := Ach.mix hk (c := ![c, c']) (Fin.forall_fin_two.2 ⟨h, h'⟩)
    --> b : Fin (Nat.succ 0).succ → Fin (Nat.succ 0).succ → ℝ;  d : ∀ (i : Fin (Nat.succ 0).succ), b i i = q
    --> m : ∀ (x : Fin (Nat.succ 0).succ → ℝ), Ach g E k (∑ i, x i • ![c, c'] i) (∑ i, ∑ j, x i * x j * b i j)
    have a1 := a _ ((m ![1, 1]).cast (by simp) rfl)
    --> a1 : 0 ≤ ∑ i, ∑ j, ![1, 1] i * ![1, 1] j * b i j
    have a2 := a' _ ((m ![1, -1]).cast (by simp [sub_eq_add_neg]) rfl)
    --> a2 : 0 ≤ ∑ i, ∑ j, ![1, -1] i * ![1, -1] j * b i j
    simp [d] at a1 a2; /-> a1 : 0 ≤ q + b 0 1 + (b 1 0 + q);  a2 : 0 ≤ q + -b 0 1 + (-b 1 0 + q) -/ linarith
  have g5 (a b : ℂ) (q) (h : Ach g E k ![a, 0, b, 0] q) : 0 ≤ q :=
    split h (h.four hk) (fun q h => g3 (a + a) q (by simpa using h)) fun q h => g4 (b + b) q (h.cast (by ext i; fin_cases i <;> simp) rfl)
  refine split h ((h.four hk).four hk) (fun q h => g5 (c 0 + c 0) (c 2 + c 2) q (h.cast ?_ rfl))
    fun q h => g5 (2 * conj (c 3)) (2 * conj (c 1)) q ((h.quat hk 0 1).cast ?_ (by simp))
  --> h✝ : Ach g E k c q✝
  --> h : Ach g E k (c + ![![c 0, I * c 1, -c 2, -I * c 3] 0, I * ![c 0, I * c 1, -c 2, -I * c 3] 1, -![c 0, I * c 1, -c 2, -I * c 3] 2, -I * ![c 0, I * c 1, -c 2, -I * c 3] 3]) q
  --> ⊢ c + ![![c 0, I * c 1, -c 2, -I * c 3] 0, I * ![c 0, I * c 1, -c 2, -I * c 3] 1, -![c 0, I * c 1, -c 2, -I * c 3] 2, -I * ![c 0, I * c 1, -c 2, -I * c 3] 3] = ![c 0 + c 0, 0, c 2 + c 2, 0]
  all_goals ext i; fin_cases i <;> simp [vecHead, vecTail] <;> cring

/-- Temple's argument, as a Schur complement. -/
theorem temple {σ E' c : ℝ} (s : Slack g E' σ) (le : E ≤ E') (h : Reg 2 0 φ) (l : ell (-4 * E') φ = ![(c : ℂ), 0, 0, 0])
    (neg : B g E' φ φ < 0) {F₀ F₁ η G w} (b0 : Bd 0 F₀) (T : Tan η F₁ G w)
    (res : ∀ u, Reg 2 0 u → B g E u φ = hh u F₀ + hh u F₁)
    (small : 64 * hh F₀ F₀ + 16 / 15 * hh η F₁ ≤ σ * B g E φ φ) (hψ : Reg 2 0 ψ) : 0 ≤ B g E ψ ψ := by
  have hk : 0 < -4 * E' := by linarith [s.neg]
  have sp := s.pos
  --> sp : 0 < σ
  have c0 : c ≠ 0 := by
    rintro rfl
    --> l : ell (-4 * E') φ = ![↑0, 0, 0, 0]  ⊢ False
    have := hh_nonneg φ
    --> this : 0 ≤ hh φ φ
    have : 0 ≤ ∫ x, dsq φ x := integral_nonneg fun x => Finset.sum_nonneg fun _ _ => ip_nonneg _
    exact neg.not_ge (le_trans (by positivity) (gap s le_rfl h (by rw [l]; /-> ⊢ ![↑0, 0, 0, 0] = 0 -/ simp)))
  refine quartet hk ?_ ⟨ψ, hψ, rfl, rfl⟩
  --> ⊢ ∀ (t q : ℝ), Ach g E (-4 * E') ![↑t, 0, 0, 0] q → 0 ≤ q
  rintro t _ ⟨ψ, hψ, e, rfl⟩
  --> hψ✝ : Reg 2 0 ψ✝;  t : ℝ;  e : ell (-4 * E') ψ = ![↑t, 0, 0, 0]  ⊢ 0 ≤ B g E ψ ψ
  obtain ⟨t, rfl⟩ : ∃ t', t = t' * c := ⟨t / c, by field_simp⟩
  have r : ∀ i, Reg 2 0 (![ψ, φ] i) := Fin.forall_fin_two.2 ⟨hψ, h⟩
  obtain ⟨u, hu, o, rfl⟩ : ∃ u, Reg 2 0 u ∧ ell (-4 * E') u = 0 ∧ ψ = fun x => ∑ i, ![1, t] i • ![u, φ] i x := by
    refine ⟨_, Reg.sum .univ fun i => (r i).smul (![1, -t] i), ?_, by simp⟩
    --> ⊢ (ell (-4 * E') fun x => ∑ i, ![1, -t] i • ![ψ, φ] i x) = 0
    rw [ell_comb hk r]; simp only [Fin.sum_univ_two, cons_val, e, l]; /-> ⊢ 1 • ![↑(t * c), 0, 0, 0] + -t • ![↑c, 0, 0, 0] = 0 -/ simp
  --> ⊢ 0 ≤ B g E (fun x => ∑ i, ![1, t] i • ![u, φ] i x) fun x => ∑ i, ![1, t] i • ![u, φ] i x
  rw [B_comb (Fin.forall_fin_two.2 ⟨hu, h⟩)]
  --> ⊢ 0 ≤ ∑ i, ∑ j, ![1, t] i * ![1, t] j * B g E (![u, φ] j) (![u, φ] i)
  simp only [Fin.sum_univ_two, cons_val, B_symm φ u, res u hu]
  --> ⊢ 0 ≤ 1 * 1 * B g E u u + 1 * t * (hh u F₀ + hh u F₁) + (t * 1 * (hh u F₀ + hh u F₁) + t * t * B g E φ φ)
  obtain ⟨t, rfl⟩ : ∃ t', t = t' * σ := ⟨t / σ, by field_simp⟩
  --> ⊢ 0 ≤ 1 * 1 * B g E u u + 1 * (t * σ) * (hh u F₀ + hh u F₁) + (t * σ * 1 * (hh u F₀ + hh u F₁) + t * σ * (t * σ) * B g E φ φ)
  nlinarith [gap s le hu o, mul_nonneg sp.le (hh_sq hu.b b0 (64 * t)), mul_nonneg sp.le (T.bound hu.one (16 / 15 * t)),
    mul_le_mul_of_nonneg_left small (show 0 ≤ σ * t ^ 2 by positivity)]

/-! ## The claim -/

lemma claim_iff : Claim E ↔ ∀ ψ, ContDiff ℝ (⊤ : ℕ∞) ψ → HasCompactSupport ψ → 0 ≤ B phys E ψ ψ := by
  refine forall₃_congr fun ψ a b => ?_
  --> ψ : Space → Fin 4 → ℂ;  a : ContDiff ℝ (↑⊤) ψ;  b : HasCompactSupport ψ
  --> ⊢ E * ∫ (r : Space), density ψ r ≤ ∫ (r : Space), kinetic ψ r - density ψ r / ‖r‖ ↔ 0 ≤ B phys E ψ ψ
  have h : Reg 1 0 ψ := Reg.of_smooth a b
  have e1 (x) : density ψ x = ip (ψ x) (ψ x) := by simp [density, ip_re, Complex.sq_norm, Complex.normSq_apply]
  have e2 (x) : kinetic ψ x = kin phys ψ ψ x / 2 := by
    simp only [kinetic, kin, ki, ip_eq, ML_apply, inverseMass_eq, dd, Finset.sum_div]
  simp only [e1, e2]
  --> ⊢ E * ∫ (r : Space), (ip (ψ r)) (ψ r) ≤ ∫ (r : Space), kin phys ψ ψ r / 2 - (ip (ψ r)) (ψ r) / ‖r‖ ↔ 0 ≤ B phys E ψ ψ
  rw [B_eq h h, integral_sub ((bd_kin h h _).int.div_const 2) (int1 h.b h.b), integral_div, sub_nonneg]

lemma claim_of (H : ∀ ψ, Reg 2 0 ψ → 0 ≤ B g E ψ ψ) (h2 : g.g2 ≤ gamma2) (h3 : g.g3 ≤ gamma3)
    (c2 : 2 * (gamma2 - g.g2) ≤ 1 - g.g1) (c3 : 2 * (gamma3 - g.g3) ≤ 1 - g.g1) : Claim E := by
  refine claim_iff.2 fun ψ a b => ?_
  --> ψ : Space → V;  a : ContDiff ℝ (↑⊤) ψ;  b : HasCompactSupport ψ  ⊢ 0 ≤ B phys E ψ ψ
  have h : Reg 2 0 ψ := Reg.of_smooth a b
  obtain ⟨y, z, e⟩ := kin_lin h.one
  --> y z : ℝ
  --> e : ∀ (g : Par), ∫ (x : Space), kin g ψ ψ x = (g.g1 * ∫ (x : Space), dsq ψ x) + g.g2 * y + g.g3 * z
  have p := H ψ h
  --> p : 0 ≤ B g E ψ ψ
  have q := kin_lower h (c := 0) (g := ⟨1 - g.g1, gamma2 - g.g2, gamma3 - g.g3⟩) (by simpa) (by simpa) (by simpa) (by simpa)
  --> q : 0 * ∫ (x : Space), dsq ψ x ≤ ∫ (x : Space), kin { g1 := 1 - g.g1, g2 := gamma2 - g.g2, g3 := gamma3 - g.g3 } ψ ψ x
  simp only [B_eq h.one h.one, e, phys] at p q ⊢; /-> p : 0 ≤ (((g.g1 * ∫ (x : Space), dsq ψ x) + g.g2 * y + g.g3 * z) / 2 - ∫ (x : Space), (ip (ψ x)) (ψ x) / ‖x‖) - E * ∫ (x : Space), (ip (ψ x)) (ψ x);  q : 0 * ∫ (x : Space), dsq ψ x ≤ ((1 - g.g1) * ∫ (x : Space), dsq ψ x) + (gamma2 - g.g2) * y + (gamma3 - g.g3) * z  ⊢ 0 ≤ (((1 * ∫ (x : Space), dsq ψ x) + gamma2 * y + gamma3 * z) / 2 - ∫ (x : Space), (ip (ψ x)) (ψ x) / ‖x‖) - E * ∫ (x : Space), (ip (ψ x)) (ψ x) -/ linarith

/-- A trial function can be made smooth by cutting it off near the origin and near the edge of its support. -/
theorem not_claim (h : Reg 1 0 φ) {R C : ℝ} (R0 : 0 < R) (sm : ∀ x ≠ 0, ‖x‖ < R → ContDiffAt ℝ (⊤ : ℕ∞) φ x)
    (out : ∀ x, R ≤ ‖x‖ → φ x = 0) (edge : ∀ x ≠ 0, ‖x‖ < R → ‖φ x‖ ≤ C * (R - ‖x‖)) (neg : B phys E φ φ < 0) : ¬Claim E := by
  intro cl
  --> cl : Claim E  ⊢ False
  set S := Real.smoothTransition
  have cS : ContDiff ℝ (⊤ : ℕ∞) S := Real.smoothTransition.contDiff
  have S0 {t} (h : t < 0) : S =ᶠ[𝓝 t] fun _ => 0 := (eventually_le_nhds h).mono fun _ => Real.smoothTransition.zero_of_nonpos
  --> S0 : ∀ {t : ℝ}, t < 0 → S =ᶠ[𝓝 t] fun x => 0
  have S1 {t} (h : 1 < t) : S =ᶠ[𝓝 t] fun _ => 1 := (eventually_ge_nhds h).mono fun _ => Real.smoothTransition.one_of_one_le
  --> S1 : ∀ {t : ℝ}, 1 < t → S =ᶠ[𝓝 t] fun x => 1
  obtain ⟨D, hD⟩ : ∃ D, ∀ t, ‖(t + 1) * deriv S t‖ ≤ D := by
    refine ((continuous_add_const 1).fun_mul (cS.continuous_deriv (by simp))).bounded_above_of_compact_support
      (.intro (isCompact_Icc (a := 0) (b := 1)) fun t ht => ?_)
    --> t : ℝ;  ht : t ∉ Icc 0 1  ⊢ (t + 1) * deriv S t = 0
    rcases not_and_or.1 ht with H | H
    --> H : ¬0 ≤ t
    · simp [(S0 (not_le.1 H)).deriv_eq]
    --> H : ¬t ≤ 1
    · simp [(S1 (not_le.1 H)).deriv_eq]
  let arg (n : ℕ) (x : Space) : ℝ := n * (‖x‖ * (R - ‖x‖)) - 1
  let ψ (n : ℕ) (x : Space) : V := S (arg n x) • φ x
  have ca (n x) : ContinuousAt (arg n) x := by fun_prop
  have zero (n) {x} (hx : x = 0 ∨ R ≤ ‖x‖) : ψ n =ᶠ[𝓝 x] fun _ => 0 := by
    have : ‖x‖ * (R - ‖x‖) ≤ 0 := by rcases hx with rfl | hx; simp; /-> hx : R ≤ ‖x‖ -/ nlinarith
    have : arg n x < 0 := by simp only [arg]; /-> ⊢ ↑n * (‖x‖ * (R - ‖x‖)) - 1 < 0 -/ nlinarith [Nat.cast_nonneg (α := ℝ) n]
    exact ((ca n x).eventually (S0 this)).mono fun y hy => by simp [ψ, hy]
  --> zero : ∀ (n : ℕ) {x : Space}, x = 0 ∨ R ≤ ‖x‖ → ψ n =ᶠ[𝓝 x] fun x => 0
  have smooth (n) : ContDiff ℝ (⊤ : ℕ∞) (ψ n) := contDiff_iff_contDiffAt.2 fun x => by
    --> n : ℕ;  x : Space  ⊢ ContDiffAt ℝ (↑⊤) (ψ n) x
    by_cases hx : x = 0 ∨ R ≤ ‖x‖
    --> hx : x = 0 ∨ R ≤ ‖x‖
    · exact contDiffAt_const.congr_of_eventuallyEq (zero n hx)
    --> hx : ¬(x = 0 ∨ R ≤ ‖x‖)
    rw [not_or, not_le] at hx
    --> hx : ¬x = 0 ∧ ‖x‖ < R
    have c : ContDiffAt ℝ (⊤ : ℕ∞) (‖·‖) x := contDiffAt_norm ℝ hx.1
    exact (cS.contDiffAt.comp x ((contDiffAt_const.mul (c.mul (contDiffAt_const.sub c))).sub contDiffAt_const)).smul (sm x hx.1 hx.2)
  have supp (n) : HasCompactSupport (ψ n) := .intro (isCompact_closedBall 0 R) fun x hx =>
    (zero n (.inr (by simp at hx; exact hx.le))).eq_of_nhds
  have loc {f g : Space → V} {x} (e : f =ᶠ[𝓝 x] g) : en phys E f f x = en phys E g g x := by
    simp only [en, kin, ki, dd, e.fderiv_eq, e.eq_of_nhds]
  have Sle (t) : ‖S t‖ ≤ 1 := by rw [Real.norm_of_nonneg (Real.smoothTransition.nonneg t)]; /-> ⊢ t.smoothTransition ≤ 1 -/ exact Real.smoothTransition.le_one t
  obtain ⟨C0, hC0⟩ := h.b.bd
  --> C0 : ℝ;  hC0 : ∀ (x : Space), x ≠ 0 → ‖x‖ ^ 0 * ‖φ x‖ ≤ C0
  choose C1 hC1 using fun a => (h.d (ee a)).b.bd
  --> C1 : Fin 3 → ℝ;  hC1 : ∀ (a : Fin 3) (x : Space), x ≠ 0 → ‖x‖ ^ (0 + 1) * ‖dd (ee a) φ x‖ ≤ C1 a
  have grad (n a) {x} (hx : x ≠ 0) (lt : ‖x‖ < R) : ‖‖x‖ • dd (ee a) (ψ n) x‖ ≤ C1 a + D * R * C := by
    have dn := ((contDiffAt_norm ℝ hx (n := 1)).differentiableAt one_ne_zero).hasFDerivAt
    --> dn : HasFDerivAt norm (fderiv ℝ norm x) x
    have n1 : ‖fderiv ℝ (‖·‖) x (ee a)‖ ≤ 1 := by
      simpa using ContinuousLinearMap.le_of_opNorm_le _ (dn.le_of_lipschitz lipschitzWith_one_norm) (ee a)
    have d := (((cS.differentiable (by simp) (arg n x)).hasDerivAt.comp_hasFDerivAt x
      (((dn.fun_mul (dn.const_sub R)).const_mul (n : ℝ)).sub_const 1)).fun_smul (h.diff x hx).hasFDerivAt).fderiv
    --> d : fderiv ℝ (fun i => (S ∘ arg n) i • φ i) x = (S ∘ arg n) x • fderiv ℝ φ x + (deriv S (arg n x) • ↑n • (‖x‖ • -fderiv ℝ norm x + (R - ‖x‖) • fderiv ℝ norm x)).smulRight (φ x)
    have p := sub_pos.2 lt
    --> p : 0 < R - ‖x‖
    have e : ‖x‖ • dd (ee a) (ψ n) x = S (arg n x) • ‖x‖ • dd (ee a) φ x +
        ((arg n x + 1) * deriv S (arg n x) * (R - 2 * ‖x‖) * fderiv ℝ (‖·‖) x (ee a)) • (R - ‖x‖)⁻¹ • φ x := by
      rw [dd, show fderiv ℝ (ψ n) x = _ from d]
      --> ⊢ ‖x‖ • ((S ∘ arg n) x • fderiv ℝ φ x + (deriv S (arg n x) • ↑n • (‖x‖ • -fderiv ℝ norm x + (R - ‖x‖) • fderiv ℝ norm x)).smulRight (φ x)) (ee a) = …
      simp [dd, arg]; match_scalars <;> field_simp; /-> ⊢ ↑n * deriv S (‖x‖ * ↑n * (R - ‖x‖) - 1) * (fderiv ℝ norm x) (ee a) * (-‖x‖ + (R - ‖x‖)) = ↑n * deriv S (‖x‖ * ↑n * (R - ‖x‖) - 1) * (fderiv ℝ norm x) (ee a) * (R - ‖x‖ * 2) -/ ring
    have b1 : ‖R - 2 * ‖x‖‖ ≤ R := abs_le.2 ⟨by linarith, by linarith [norm_nonneg x]⟩
    have b2 : ‖(R - ‖x‖)⁻¹ • φ x‖ ≤ C := by
      rw [norm_smul, norm_inv, Real.norm_of_nonneg p.le, inv_mul_le_iff₀' p]; /-> ⊢ ‖φ x‖ ≤ C * (R - ‖x‖) -/ exact edge x hx lt
    have := (norm_nonneg _).trans (hD 0)
    --> this : 0 ≤ D
    have := (norm_nonneg _).trans b2
    --> this : 0 ≤ C
    have b3 : ‖‖x‖ • dd (ee a) φ x‖ ≤ C1 a := by simpa [norm_smul] using hC1 a x hx
    grw [e, norm_add_le, norm_smul, Sle, b3,
      norm_smul, b2, norm_mul, n1, norm_mul, b1, hD]
    --> ⊢ 1 * C1 a + D * R * 1 * C ≤ C1 a + D * R * C
    simp
  obtain ⟨M, hM⟩ := ((isCompact_Icc (a := 0) (b := R)).prod ((isCompact_closedBall (0 : V) C0).prod
    (isCompact_univ_pi fun a => isCompact_closedBall (0 : V) (C1 a + D * R * C)))).exists_bound_of_continuousOn
    (f := fun p => (∑ a, ∑ b, ip (p.2.2 a) (ML (Mm phys a b) (p.2.2 b))) / 2 - (p.1 + E * p.1 ^ 2) * ip p.2.1 p.2.1)
    (Continuous.continuousOn (by fun_prop))
  --> M : ℝ
  --> hM : ∀ x ∈ Icc 0 R ×ˢ Metric.closedBall 0 C0 ×ˢ univ.pi fun a => Metric.closedBall 0 (C1 a + D * R * C), ‖(∑ a, ∑ b, (ip (x.2.2 a)) ((ML (Mm phys a b)) (x.2.2 b))) / 2 - (x.1 + E * x.1 ^ 2) * (ip x.2.1) x.2.1‖ ≤ M
  have bd : Bd 0 fun x : Space => |M| * max (R + 1 - ‖x‖) 0 := Bd.of_cont (by fun_prop)
    (.intro (isCompact_closedBall 0 (R + 1)) fun x hx => by simp at hx; /-> x : Space;  hx : R + 1 < ‖x‖  ⊢ |M| * max (R + 1 - ‖x‖) 0 = 0 -/ simp [hx.le])
  refine neg.not_ge (ge_of_tendsto' (tendsto_integral_of_dominated_convergence _
    (fun n => (int_en (Reg.of_smooth (smooth n) (supp n)) (Reg.of_smooth (smooth n) (supp n))).1) bd.div2.int
    (fun n => ae_ne0.mono fun x hx => ?_) ?_) fun n => claim_iff.1 cl _ (smooth n) (supp n))
  --> n : ℕ;  x : Space;  hx : x ≠ 0  ⊢ ‖en phys E (ψ n) (ψ n) x‖ ≤ |M| * max (R + 1 - ‖x‖) 0 / ‖x‖ ^ 2
  · have x0 : 0 < ‖x‖ := by simpa
    rcases le_or_gt R ‖x‖ with H | H
    --> H : R ≤ ‖x‖
    · rw [loc (zero n (.inr H))]; simp [en, kin, ki, dd]; /-> ⊢ 0 ≤ |M| * max (R + 1 - ‖x‖) 0 / ‖x‖ ^ 2 -/ positivity
    --> H : ‖x‖ < R
    have := hM (‖x‖, ψ n x, fun a => ‖x‖ • dd (ee a) (ψ n) x) ⟨⟨x0.le, H.le⟩, mem_closedBall_zero_iff.2 (by
      --> ⊢ ‖(‖x‖, ψ n x, fun a => ‖x‖ • dd (ee a) (ψ n) x).2.1‖ ≤ C0
      simp only [ψ]; grw [norm_smul, Sle]; simpa using hC0 x hx), fun a _ => mem_closedBall_zero_iff.2 (grad n a hx H)⟩
    --> this : ‖(∑ a, ∑ b, (ip ((‖x‖, ψ n x, fun a => ‖x‖ • dd (ee a) (ψ n) x).2.2 a)) ((ML (Mm phys a b)) ((‖x‖, ψ n x, fun a => ‖x‖ • dd (ee a) (ψ n) x).2.2 b))) / 2 - ((‖x‖, ψ n x, fun a => ‖x‖ • dd (ee a) (ψ n) x).1 + E * (‖x‖, ψ n x, fun a => ‖x‖ • dd (ee a) (ψ n) x).1 ^ 2) * (ip (‖x‖, ψ n x, fun a => ‖x‖ • dd (ee a) (ψ n) x).2.1) (‖x‖, ψ n x, fun a => ‖x‖ • dd (ee a) (ψ n) x).2.1‖ ≤ M
    rw [le_div_iff₀ (by positivity), ← Real.norm_of_nonneg (sq_nonneg ‖x‖), ← norm_mul]
    --> ⊢ ‖en phys E (ψ n) (ψ n) x * ‖x‖ ^ 2‖ ≤ |M| * max (R + 1 - ‖x‖) 0
    refine le_trans (le_of_eq ?_) (this.trans ((le_abs_self M).trans (le_mul_of_one_le_right (abs_nonneg _) (le_max_of_le_left (by linarith)))))
    --> ⊢ ‖en phys E (ψ n) (ψ n) x * ‖x‖ ^ 2‖ = ‖(∑ a, ∑ b, (ip ((‖x‖, ψ n x, fun a => ‖x‖ • dd (ee a) (ψ n) x).2.2 a)) ((ML (Mm phys a b)) ((‖x‖, ψ n x, fun a => ‖x‖ • dd (ee a) (ψ n) x).2.2 b))) / 2 - ((‖x‖, ψ n x, fun a => ‖x‖ • dd (ee a) (ψ n) x).1 + E * (‖x‖, ψ n x, fun a => ‖x‖ • dd (ee a) (ψ n) x).1 ^ 2) * (ip (‖x‖, ψ n x, fun a => ‖x‖ • dd (ee a) (ψ n) x).2.1) (‖x‖, ψ n x, fun a => ‖x‖ • dd (ee a) (ψ n) x).2.1‖
    congr 1; simp [en, kin, ki, ← Finset.mul_sum]; field_simp; /-> ⊢ (∑ a, ∑ b, (ip (dd (ee a) (ψ n) x)) ((ML (Mm phys a b)) (dd (ee b) (ψ n) x))) * ‖x‖ - 2 * (ip (ψ n x)) (ψ n x) - 2 * (ip (ψ n x)) (ψ n x) * ‖x‖ * E = (∑ a, ∑ b, (ip (dd (ee a) (ψ n) x)) ((ML (Mm phys a b)) (dd (ee b) (ψ n) x))) * ‖x‖ - 2 * (ip (ψ n x)) (ψ n x) * (1 + ‖x‖ * E) -/ ring
  --> ⊢ ∀ᵐ (a : Space), Tendsto (fun n => en phys E (ψ n) (ψ n) a) atTop (𝓝 (en phys E φ φ a))
  · filter_upwards [ae_ne0, compl_mem_ae_iff.2 (Measure.addHaar_sphere volume (0 : Space) R)] with x hx hs
    --> x : Space;  hx : x ≠ 0;  hs : x ∈ (Metric.sphere 0 R)ᶜ
    --> ⊢ Tendsto (fun n => en phys E (ψ n) (ψ n) x) atTop (𝓝 (en phys E φ φ x))
    refine tendsto_const_nhds.congr' ?_
    --> ⊢ (fun x_1 => en phys E φ φ x) =ᶠ[atTop] fun n => en phys E (ψ n) (ψ n) x
    rcases lt_or_gt_of_ne (show ‖x‖ ≠ R by simpa using hs) with H | H
    --> H : ‖x‖ < R
    · filter_upwards [(tendsto_natCast_atTop_atTop.atTop_mul_const (mul_pos (norm_pos_iff.2 hx) (sub_pos.2 H))).eventually_gt_atTop 2] with n hn
      --> n : ℕ;  hn : 2 < ↑n * (‖x‖ * (R - ‖x‖))  ⊢ en phys E φ φ x = en phys E (ψ n) (ψ n) x
      exact loc (((ca n x).eventually (S1 (by simp only [arg]; linarith))).mono fun y hy => by simp [ψ, hy])
    --> H : R < ‖x‖
    · exact .of_forall fun n => loc ((continuous_norm.continuousAt.eventually (eventually_ge_nhds H)).mono fun y hy => by simp [ψ, out y hy])

end Hole
end

noncomputable section
namespace Hole
open Filter Topology Polynomial ComplexConjugate
open Finset (range)
open Complex (I)

/-! ## Radial functions: polynomials in `s`, where `r = R s ^ q` -/

structure Ra where
  q : ℕ
  R : ℝ
  hq : 2 ≤ q
  hR : 0 < R

variable (ρ : Ra) {P Q : ℝ[X]}

lemma Ra.q2 : (2 : ℝ) ≤ ρ.q := by exact_mod_cast ρ.hq

def Lam : ℝ[X] →ₗ[ℝ] ℝ := lsum fun n => ((n : ℝ) + ρ.q)⁻¹ • LinearMap.id
lemma Lam_mono (n a) : Lam ρ (monomial n a) = ((n : ℝ) + ρ.q)⁻¹ * a := by simp [Lam]

lemma Lam_ibp (P) : Lam ρ (X * derivative P + (ρ.q : ℝ) • P) = P.eval 1 := by
  have := ρ.q2
  --> this : 2 ≤ ↑ρ.q
  induction P using Polynomial.induction_on' with
  --> p q : ℝ[X];  a : (Lam ρ) (X * derivative p + ↑ρ.q • p) = eval 1 p
  --> b : (Lam ρ) (X * derivative q + ↑ρ.q • q) = eval 1 q
  --> ⊢ (Lam ρ) (X * derivative (p + q) + ↑ρ.q • (p + q)) = eval 1 (p + q)
  | add p q a b => simp only [map_add, mul_add, smul_add, eval_add] at *; /-> a : (Lam ρ) (X * derivative p) + (Lam ρ) (↑ρ.q • p) = eval 1 p;  b : (Lam ρ) (X * derivative q) + (Lam ρ) (↑ρ.q • q) = eval 1 q  ⊢ (Lam ρ) (X * derivative p) + (Lam ρ) (X * derivative q) + ((Lam ρ) (↑ρ.q • p) + (Lam ρ) (↑ρ.q • q)) = eval 1 p + eval 1 q -/ linarith
  | monomial n a =>
    --> n : ℕ;  a : ℝ
    --> ⊢ (Lam ρ) (X * derivative ((monomial n) a) + ↑ρ.q • (monomial n) a) = eval 1 ((monomial n) a)
    cases n <;> simp [Lam_mono, derivative_monomial_succ, -monomial_zero_left, derivative_monomial] <;> field_simp

lemma Lam_int (P : ℝ[X]) : ∫ r in 0..ρ.R, P.eval ((r / ρ.R) ^ (ρ.q : ℝ)⁻¹) = ρ.q * ρ.R * Lam ρ P := by
  have := ρ.q2
  --> this : 2 ≤ ↑ρ.q
  rw [intervalIntegral.integral_comp_div (fun r => P.eval (r ^ (ρ.q : ℝ)⁻¹)) ρ.hR.ne', zero_div, div_self ρ.hR.ne']
  --> ⊢ ρ.R • ∫ (x : ℝ) in 0..1, eval (x ^ (↑ρ.q)⁻¹) P = ↑ρ.q * ρ.R * (Lam ρ) P
  have c (P : ℝ[X]) : IntervalIntegrable (fun r => P.eval (r ^ (ρ.q : ℝ)⁻¹)) volume 0 1 :=
    (P.continuous.comp (Real.continuous_rpow_const (by positivity))).intervalIntegrable _ _
  induction P using Polynomial.induction_on' with
  --> p q : ℝ[X];  a : ρ.R • ∫ (x : ℝ) in 0..1, eval (x ^ (↑ρ.q)⁻¹) p = ↑ρ.q * ρ.R * (Lam ρ) p
  --> b : ρ.R • ∫ (x : ℝ) in 0..1, eval (x ^ (↑ρ.q)⁻¹) q = ↑ρ.q * ρ.R * (Lam ρ) q
  --> ⊢ ρ.R • ∫ (x : ℝ) in 0..1, eval (x ^ (↑ρ.q)⁻¹) (p + q) = ↑ρ.q * ρ.R * (Lam ρ) (p + q)
  | add p q a b => simp only [map_add, mul_add, smul_add, eval_add, intervalIntegral.integral_add (c p) (c q), a, b]
  | monomial n a =>
    --> n : ℕ;  a : ℝ
    --> ⊢ ρ.R • ∫ (x : ℝ) in 0..1, eval (x ^ (↑ρ.q)⁻¹) ((monomial n) a) = ↑ρ.q * ρ.R * (Lam ρ) ((monomial n) a)
    rw [intervalIntegral.integral_congr (g := fun r => a * r ^ ((ρ.q : ℝ)⁻¹ * n)) fun r hr => by
      --> r : ℝ;  hr : r ∈ Set.uIcc 0 1
      --> ⊢ eval (r ^ (↑ρ.q)⁻¹) ((monomial n) a) = (fun r => a * r ^ ((↑ρ.q)⁻¹ * ↑n)) r
      simp at hr; simp [Real.rpow_mul hr.1], intervalIntegral.integral_const_mul,
      integral_rpow (.inl (neg_one_lt_zero.trans_le (by positivity))), Real.zero_rpow (by positivity), Lam_mono]
    --> ⊢ ρ.R • (a * ((1 ^ ((↑ρ.q)⁻¹ * ↑n + 1) - 0) / ((↑ρ.q)⁻¹ * ↑n + 1))) = ↑ρ.q * ρ.R * ((↑n + ↑ρ.q)⁻¹ * a)
    simp; /-> ⊢ ρ.R * (a * ((↑ρ.q)⁻¹ * ↑n + 1)⁻¹) = ↑ρ.q * ρ.R * ((↑n + ↑ρ.q)⁻¹ * a) -/ field_simp

lemma Lam_sq (P : ℝ[X]) : 0 ≤ Lam ρ (P * P) :=
  nonneg_of_mul_nonneg_right (Lam_int ρ (P * P) ▸ intervalIntegral.integral_nonneg ρ.hR.le fun _ _ => by simp [mul_self_nonneg])
    (mul_pos (by linarith [ρ.q2]) ρ.hR)

def jb : ℕ → ℝ[X] × ℝ[X]
  | 0 => (1, 0)
  | n + 1 => let b := (jb n).2 - (2 * n + ρ.q : ℝ) • ((X - 1) * (jb n).1)
    ((jb n).1 - ((2 * n + ρ.q + 1) / ((n + 1) * (n + ρ.q)) : ℝ) • b, b)

/-- The Jacobi polynomials that are orthogonal for `Lam`. -/
def jac (n) := (jb ρ n).1
def up (n : ℕ) : ℝ := (n + 1) * (n + ρ.q) / ((2 * n + ρ.q) * (2 * n + ρ.q + 1))
def dn (n : ℕ) : ℝ := n * (n + ρ.q - 1) / ((2 * n + ρ.q) * (2 * n + ρ.q - 1))

lemma jb_succ (n) : (jb ρ (n + 1)).2 = (jb ρ n).2 - (2 * n + ρ.q : ℝ) • ((X - 1) * jac ρ n) := rfl
lemma jac_succ (n) : jac ρ (n + 1) = jac ρ n - ((2 * n + ρ.q + 1) / ((n + 1) * (n + ρ.q)) : ℝ) • (jb ρ (n + 1)).2 := rfl
lemma dn_succ (n) : dn ρ (n + 1) = (n + 1) * (n + ρ.q) / ((2 * n + ρ.q + 2) * (2 * n + ρ.q + 1)) := by
  simp only [dn]; push_cast; /-> ⊢ (↑n + 1) * (↑n + 1 + ↑ρ.q - 1) / ((2 * (↑n + 1) + ↑ρ.q) * (2 * (↑n + 1) + ↑ρ.q - 1)) = … -/ ring

lemma jac_dn (n) : dn ρ n • (jac ρ (n - 1) - jac ρ n) = (2 * n + ρ.q : ℝ)⁻¹ • (jb ρ n).2 := by
  have := ρ.q2
  --> this : 2 ≤ ↑ρ.q
  cases n; /-> ⊢ dn ρ 0 • (jac ρ (0 - 1) - jac ρ 0) = (2 * ↑0 + ↑ρ.q)⁻¹ • (jb ρ 0).2 -/ simp [jb]
  --> ⊢ dn ρ (n✝ + 1) • (jac ρ (n✝ + 1 - 1) - jac ρ (n✝ + 1)) = (2 * ↑(n✝ + 1) + ↑ρ.q)⁻¹ • (jb ρ (n✝ + 1)).2
  rw [Nat.add_sub_cancel, jac_succ, sub_sub_cancel, smul_smul, dn_succ]; congr 1; push_cast; field_simp; /-> ⊢ (↑n✝ + 1) * 2 + ↑ρ.q = ↑n✝ * 2 + ↑ρ.q + 2 -/ ring

lemma jac_up (n) : up ρ n • (jac ρ (n + 1) - jac ρ n) = (X - 1) * jac ρ n - (2 * n + ρ.q : ℝ)⁻¹ • (jb ρ n).2 := by
  have := ρ.q2
  --> this : 2 ≤ ↑ρ.q
  refine Polynomial.funext fun x => ?_
  --> x : ℝ
  --> ⊢ eval x (up ρ n • (jac ρ (n + 1) - jac ρ n)) = eval x ((X - 1) * jac ρ n - (2 * ↑n + ↑ρ.q)⁻¹ • (jb ρ n).2)
  simp [jac_succ, jb_succ, up]; field_simp; /-> ⊢ -(eval x (jb ρ n).2 - (↑n * 2 + ↑ρ.q) * (x - 1) * eval x (jac ρ n)) = (↑n * 2 + ↑ρ.q) * (x - 1) * eval x (jac ρ n) - eval x (jb ρ n).2 -/ ring

lemma jac_deriv (n) (x : ℝ) : x * (1 - x) * (derivative (jac ρ n)).eval x = n * (1 - x) * (jac ρ n).eval x + (jb ρ n).2.eval x ∧
    x * (derivative (jb ρ n).2).eval x = -(n + ρ.q - 1) * ((jb ρ n).2.eval x + n * (jac ρ n).eval x) := by
  have := ρ.q2
  --> this : 2 ≤ ↑ρ.q
  induction n with
  --> ⊢ x * (1 - x) * eval x (derivative (jac ρ 0)) = ↑0 * (1 - x) * eval x (jac ρ 0) + eval x (jb ρ 0).2 ∧ x * eval x (derivative (jb ρ 0).2) = -(↑0 + ↑ρ.q - 1) * (eval x (jb ρ 0).2 + ↑0 * eval x (jac ρ 0))
  | zero => simp [jac, jb]
  | succ n ih =>
    --> ih : x * (1 - x) * eval x (derivative (jac ρ n)) = ↑n * (1 - x) * eval x (jac ρ n) + eval x (jb ρ n).2 ∧ x * eval x (derivative (jb ρ n).2) = -(↑n + ↑ρ.q - 1) * (eval x (jb ρ n).2 + ↑n * eval x (jac ρ n))
    --> ⊢ x * (1 - x) * eval x (derivative (jac ρ (n + 1))) = ↑(n + 1) * (1 - x) * eval x (jac ρ (n + 1)) + eval x (jb ρ (n + 1)).2 ∧ x * eval x (derivative (jb ρ (n + 1)).2) = -(↑(n + 1) + ↑ρ.q - 1) * (eval x (jb ρ (n + 1)).2 + ↑(n + 1) * eval x (jac ρ (n + 1)))
    simp [jac_succ, jb_succ]
    constructor
    · linear_combination (norm := skip) ih.1 - (2 * n + ρ.q + 1) / ((n + 1) * (n + ρ.q)) * (1 - x) * (ih.2 + (2 * n + ρ.q) * ih.1)
      field_simp; ring
    --> ⊢ x * (eval x (derivative (jb ρ n).2) - ((2 * ↑n + ↑ρ.q) * eval x (jac ρ n) + (2 * ↑n + ↑ρ.q) * ((x - 1) * eval x (derivative (jac ρ n))))) = (1 - (↑n + 1 + ↑ρ.q)) * (eval x (jb ρ n).2 - (2 * ↑n + ↑ρ.q) * ((x - 1) * eval x (jac ρ n)) + (↑n + 1) * (eval x (jac ρ n) - (2 * ↑n + ↑ρ.q + 1) / ((↑n + 1) * (↑n + ↑ρ.q)) * (eval x (jb ρ n).2 - (2 * ↑n + ↑ρ.q) * ((x - 1) * eval x (jac ρ n)))))
    · linear_combination (norm := skip) ih.2 + (2 * n + ρ.q) * ih.1
      --> ⊢ … + (-(↑n + ↑ρ.q - 1) * (eval x (jb ρ n).2 + ↑n * eval x (jac ρ n)) + (2 * ↑n + ↑ρ.q) * (↑n * (1 - x) * eval x (jac ρ n) + eval x (jb ρ n).2)) - (… + (x * eval x (derivative (jb ρ n).2) + (2 * ↑n + ↑ρ.q) * (x * (1 - x) * eval x (derivative (jac ρ n))))) = 0
      field_simp; ring

lemma jac_Z (n) : X * (1 - X) * derivative (jac ρ n) = (n : ℝ) • ((1 - X) * jac ρ n) + (jb ρ n).2 :=
  Polynomial.funext fun x => by simpa [mul_assoc] using (jac_deriv ρ n x).1

def mom (P : ℝ[X]) (n : ℕ) : ℝ := Lam ρ (P * jac ρ n)

lemma mom_eig (P n) : n * (n + ρ.q) * mom ρ P n = Lam ρ (X * (1 - X) * (derivative (jac ρ n) * derivative P)) := by
  have := Lam_ibp ρ ((X - 1) * derivative (jac ρ n) * P)
  --> this : (Lam ρ) (X * derivative ((X - 1) * derivative (jac ρ n) * P) + ↑ρ.q • ((X - 1) * derivative (jac ρ n) * P)) = eval 1 ((X - 1) * derivative (jac ρ n) * P)
  rw [← sub_eq_zero, mom, ← smul_eq_mul, ← map_smul, ← map_sub]
  --> ⊢ (Lam ρ) ((↑n * (↑n + ↑ρ.q)) • (P * jac ρ n) - X * (1 - X) * (derivative (jac ρ n) * derivative P)) = 0
  refine Eq.trans (congrArg _ (mul_left_cancel₀ X_ne_zero (Polynomial.funext fun x => ?_))) (this.trans (by simp))
  --> x : ℝ
  --> ⊢ eval x (X * …) = eval x (X * (X * derivative ((X - 1) * derivative (jac ρ n) * P) + ↑ρ.q • ((X - 1) * derivative (jac ρ n) * P)))
  have d := congrArg (fun P => (derivative P).eval x) (jac_Z ρ n)
  --> d : eval x (derivative (X * (1 - X) * derivative (jac ρ n))) = eval x (derivative (↑n • ((1 - X) * jac ρ n) + (jb ρ n).2))
  obtain ⟨a, b⟩ := jac_deriv ρ n x
  --> a : x * (1 - x) * eval x (derivative (jac ρ n)) = ↑n * (1 - x) * eval x (jac ρ n) + eval x (jb ρ n).2
  --> b : x * eval x (derivative (jb ρ n).2) = -(↑n + ↑ρ.q - 1) * (eval x (jb ρ n).2 + ↑n * eval x (jac ρ n))
  simp [-mul_eq_mul_left_iff] at d ⊢
  --> d : (1 - x + -x) * eval x (derivative (jac ρ n)) + x * (1 - x) * eval x (derivative (derivative (jac ρ n))) = -(↑n * eval x (jac ρ n)) + ↑n * ((1 - x) * eval x (derivative (jac ρ n))) + eval x (derivative (jb ρ n).2)
  --> ⊢ x * (↑n * (↑n + ↑ρ.q) * (eval x P * eval x (jac ρ n)) - x * (1 - x) * (eval x (derivative (jac ρ n)) * eval x (derivative P))) = x * (x * ((eval x (derivative (jac ρ n)) + (x - 1) * eval x (derivative (derivative (jac ρ n)))) * eval x P + (x - 1) * eval x (derivative (jac ρ n)) * eval x (derivative P)) + ↑ρ.q * ((x - 1) * eval x (derivative (jac ρ n)) * eval x P))
  linear_combination P.eval x * (x * d + b + (n + ρ.q - 1) * a)

lemma mom_X (P n) : mom ρ (X * P) n = mom ρ P n + up ρ n * (mom ρ P (n + 1) - mom ρ P n) + dn ρ n * (mom ρ P (n - 1) - mom ρ P n) := by
  simp only [mom, ← map_sub, ← smul_eq_mul (α := ℝ), ← map_smul, ← map_add, ← mul_sub, ← mul_smul_comm, jac_up, jac_dn]
  --> ⊢ (Lam ρ) (X * P * jac ρ n) = (Lam ρ) (P * jac ρ n + P * ((X - 1) * jac ρ n - (2 • ↑n + ↑ρ.q)⁻¹ • (jb ρ n).2) + P * (2 • ↑n + ↑ρ.q)⁻¹ • (jb ρ n).2)
  congr 1; /-> ⊢ X * P * jac ρ n = … + P * (2 • ↑n + ↑ρ.q)⁻¹ • (jb ρ n).2 -/ ring

lemma mom_Z (P n) : mom ρ (X * (1 - X) * derivative P) n = n * (up ρ n * (mom ρ P (n + 1) - mom ρ P n))
    - (n + ρ.q) * (dn ρ n * (mom ρ P (n - 1) - mom ρ P n)) - ρ.q * mom ρ P n + (ρ.q + 1) * mom ρ (X * P) n := by
  have := ρ.q2
  --> this : 2 ≤ ↑ρ.q
  rw [← sub_eq_zero]
  --> ⊢ … - (… + (↑ρ.q + 1) * mom ρ (X * P) n) = 0
  simp only [mom, ← map_sub, ← smul_eq_mul (up ρ n), ← smul_eq_mul (dn ρ n), ← map_smul, ← mul_sub, ← mul_smul_comm, jac_up, jac_dn]
  --> ⊢ (Lam ρ) (X * (1 - X) * derivative P * jac ρ n) - (↑n * (Lam ρ) (P * ((X - 1) * jac ρ n - (2 * ↑n + ↑ρ.q)⁻¹ • (jb ρ n).2)) - (↑n + ↑ρ.q) * (Lam ρ) (P * (2 * ↑n + ↑ρ.q)⁻¹ • (jb ρ n).2) - ↑ρ.q * (Lam ρ) (P * jac ρ n) + (↑ρ.q + 1) * (Lam ρ) (X * P * jac ρ n)) = 0
  simp only [← smul_eq_mul _ (Lam ρ _), ← map_smul, ← map_add, ← map_sub]
  --> ⊢ (Lam ρ) (X * (1 - X) * derivative P * jac ρ n - (↑n • … - (↑n + ↑ρ.q) • … - ↑ρ.q • (P * jac ρ n) + (↑ρ.q + 1) • (X * P * jac ρ n))) = 0
  refine Eq.trans (congrArg _ (Polynomial.funext fun x => ?_)) ((Lam_ibp ρ ((1 - X) * P * jac ρ n)).trans (by simp))
  --> x : ℝ  ⊢ eval x … = eval x (X * derivative ((1 - X) * P * jac ρ n) + ↑ρ.q • ((1 - X) * P * jac ρ n))
  simp
  linear_combination (norm := skip) -P.eval x * (jac_deriv ρ n x).1
  field_simp; ring

lemma mom_jac (m n) : mom ρ (jac ρ m) n = if m = n then (2 * n + ρ.q : ℝ)⁻¹ else 0 := by
  have := ρ.q2
  --> this : 2 ≤ ↑ρ.q
  have o (m n) (h : m ≠ n) : mom ρ (jac ρ m) n = 0 := by
    have a := mom_eig ρ (jac ρ m) n
    --> a : ↑n * (↑n + ↑ρ.q) * mom ρ (jac ρ m) n = (Lam ρ) (X * (1 - X) * (derivative (jac ρ n) * derivative (jac ρ m)))
    rw [mul_comm (derivative _), ← mom_eig, mom, mom, mul_comm (jac ρ n), ← mom] at a
    --> a : ↑n * (↑n + ↑ρ.q) * mom ρ (jac ρ m) n = ↑m * (↑m + ↑ρ.q) * mom ρ (jac ρ m) n
    have : ((m : ℝ) - n) * (m + n + ρ.q) ≠ 0 := mul_ne_zero (sub_ne_zero.2 (by simpa)) (by positivity)
    exact mul_left_cancel₀ this (by linarith)
  split_ifs with h
  swap; /-> h : ¬m = n  ⊢ mom ρ (jac ρ m) n = 0 -/ exact o m n h
  --> h : m = n  ⊢ mom ρ (jac ρ m) n = (2 * ↑n + ↑ρ.q)⁻¹
  subst h
  --> ⊢ mom ρ (jac ρ m) m = (2 * ↑m + ↑ρ.q)⁻¹
  induction m with
  --> ⊢ mom ρ (jac ρ 0) 0 = (2 * ↑0 + ↑ρ.q)⁻¹
  | zero => simpa [mom, jac, jb] using Lam_mono ρ 0 1
  | succ n ih =>
    --> ih : mom ρ (jac ρ n) n = (2 * ↑n + ↑ρ.q)⁻¹  ⊢ mom ρ (jac ρ (n + 1)) (n + 1) = (2 * ↑(n + 1) + ↑ρ.q)⁻¹
    have e : mom ρ (X * jac ρ (n + 1)) n = mom ρ (X * jac ρ n) (n + 1) := by simp only [mom]; congr 1; /-> ⊢ X * jac ρ (n + 1) * jac ρ n = X * jac ρ n * jac ρ (n + 1) -/ ring
    rw [mom_X, mom_X, o (n + 1) n (by omega), o (n + 1) (n - 1) (by omega), o n (n + 1) (by omega),
      o n (n + 1 + 1) (by omega), Nat.add_sub_cancel, ih, dn_succ] at e
    --> e : 0 + up ρ n * (mom ρ (jac ρ (n + 1)) (n + 1) - 0) + dn ρ n * (0 - 0) = 0 + up ρ (n + 1) * (0 - 0) + (↑n + 1) * (↑n + ↑ρ.q) / ((2 * ↑n + ↑ρ.q + 2) * (2 * ↑n + ↑ρ.q + 1)) * ((2 * ↑n + ↑ρ.q)⁻¹ - 0)
    refine mul_left_cancel₀ (show up ρ n ≠ 0 by unfold up; positivity) ?_
    --> ⊢ up ρ n * mom ρ (jac ρ (n + 1)) (n + 1) = up ρ n * (2 * ↑(n + 1) + ↑ρ.q)⁻¹
    simp at e; rw [e, up]; push_cast; field_simp; /-> e : up ρ n * mom ρ (jac ρ (n + 1)) (n + 1) = … * (2 * ↑n + ↑ρ.q)⁻¹  ⊢ (↑n + 1) * 2 + ↑ρ.q = ↑n * 2 + ↑ρ.q + 2 -/ ring

def Sp (N : ℕ) : Submodule ℝ ℝ[X] := .span ℝ (jac ρ '' Set.Iio N)
lemma jac_mem {n N} (h : n < N) : jac ρ n ∈ Sp ρ N := Submodule.subset_span ⟨n, h, rfl⟩

variable {ρ} in
lemma Sp.mono {N M} (h : P ∈ Sp ρ N) (l : N ≤ M) : P ∈ Sp ρ M := Submodule.span_mono (Set.image_mono (Set.Iio_subset_Iio l)) h

variable {ρ} in
lemma Sp.step {N} (h : P ∈ Sp ρ N) : X * P ∈ Sp ρ (N + 1) ∧ X * (1 - X) * derivative P ∈ Sp ρ (N + 1) := by
  have := ρ.q2
  --> this : 2 ≤ ↑ρ.q
  induction h using Submodule.span_induction with
  --> ⊢ X * 0 ∈ Sp ρ (N + 1) ∧ X * (1 - X) * derivative 0 ∈ Sp ρ (N + 1)
  | zero => simp
  --> hx✝ : x✝ ∈ Submodule.span ℝ (jac ρ '' Set.Iio N);  hy✝ : y✝ ∈ Submodule.span ℝ (jac ρ '' Set.Iio N)
  --> a : X * x✝ ∈ Sp ρ (N + 1) ∧ X * (1 - X) * derivative x✝ ∈ Sp ρ (N + 1)
  --> b : X * y✝ ∈ Sp ρ (N + 1) ∧ X * (1 - X) * derivative y✝ ∈ Sp ρ (N + 1)
  --> ⊢ X * (x✝ + y✝) ∈ Sp ρ (N + 1) ∧ X * (1 - X) * derivative (x✝ + y✝) ∈ Sp ρ (N + 1)
  | add _ _ _ _ a b => simp only [map_add, mul_add]; /-> ⊢ X * x✝ + X * y✝ ∈ Sp ρ (N + 1) ∧ X * (1 - X) * derivative x✝ + X * (1 - X) * derivative y✝ ∈ Sp ρ (N + 1) -/ exact ⟨add_mem a.1 b.1, add_mem a.2 b.2⟩
  --> c : ℝ;  hx✝ : x✝ ∈ Submodule.span ℝ (jac ρ '' Set.Iio N)
  --> a : X * x✝ ∈ Sp ρ (N + 1) ∧ X * (1 - X) * derivative x✝ ∈ Sp ρ (N + 1)
  --> ⊢ X * c • x✝ ∈ Sp ρ (N + 1) ∧ X * (1 - X) * derivative (c • x✝) ∈ Sp ρ (N + 1)
  | smul c _ _ a => simp only [map_smul, mul_smul_comm]; /-> ⊢ c • (X * x✝) ∈ Sp ρ (N + 1) ∧ c • (X * (1 - X) * derivative x✝) ∈ Sp ρ (N + 1) -/ exact ⟨Submodule.smul_mem _ _ a.1, Submodule.smul_mem _ _ a.2⟩
  | mem P h =>
    --> h : P ∈ jac ρ '' Set.Iio N
    obtain ⟨n, hn : n < N, rfl⟩ := h
    --> n : ℕ;  hn : n < N  ⊢ X * jac ρ n ∈ Sp ρ (N + 1) ∧ X * (1 - X) * derivative (jac ρ n) ∈ Sp ρ (N + 1)
    have j (m) (h : m ≤ n + 1) : jac ρ m ∈ Sp ρ (N + 1) := jac_mem ρ (by omega)
    have j0 := j n (by omega)
    --> j0 : jac ρ n ∈ Sp ρ (N + 1)
    have a := Submodule.smul_mem _ (up ρ n) (sub_mem (j (n + 1) le_rfl) j0)
    --> a : up ρ n • (jac ρ (n + 1) - jac ρ n) ∈ Sp ρ (N + 1)
    have b := Submodule.smul_mem _ (dn ρ n) (sub_mem (j (n - 1) (by omega)) j0)
    --> b : dn ρ n • (jac ρ (n - 1) - jac ρ n) ∈ Sp ρ (N + 1)
    rw [jac_up] at a; rw [jac_dn] at b
    --> a : (X - 1) * jac ρ n - (2 * ↑n + ↑ρ.q)⁻¹ • (jb ρ n).2 ∈ Sp ρ (N + 1)
    --> b : (2 * ↑n + ↑ρ.q)⁻¹ • (jb ρ n).2 ∈ Sp ρ (N + 1)
    have x : X * jac ρ n ∈ Sp ρ (N + 1) := by convert add_mem j0 (add_mem a b) using 1; /-> ⊢ X * jac ρ n = jac ρ n + ((X - 1) * jac ρ n - (2 * ↑n + ↑ρ.q)⁻¹ • (jb ρ n).2 + (2 * ↑n + ↑ρ.q)⁻¹ • (jb ρ n).2) -/ ring
    rw [jac_Z, sub_mul, one_mul]
    --> ⊢ X * jac ρ n ∈ Sp ρ (N + 1) ∧ ↑n • (jac ρ n - X * jac ρ n) + (jb ρ n).2 ∈ Sp ρ (N + 1)
    exact ⟨x, add_mem (Submodule.smul_mem _ _ (sub_mem j0 x)) ((Submodule.smul_mem_iff _ (by positivity)).1 b)⟩

variable {ρ} in
lemma Sp.pow {N} (h : P ∈ Sp ρ N) (p) : X ^ p * P ∈ Sp ρ (N + p) := by
  induction p with
  --> ⊢ X ^ 0 * P ∈ Sp ρ (N + 0)
  | zero => simpa
  --> ih : X ^ p * P ∈ Sp ρ (N + p)  ⊢ X ^ (p + 1) * P ∈ Sp ρ (N + (p + 1))
  | succ p ih => rw [pow_succ', mul_assoc]; /-> ⊢ X * (X ^ p * P) ∈ Sp ρ (N + (p + 1)) -/ exact (Sp.step ih).1

lemma mom_add (P Q n) : mom ρ (P + Q) n = mom ρ P n + mom ρ Q n := by simp [mom, add_mul]
lemma mom_sub (P Q n) : mom ρ (P - Q) n = mom ρ P n - mom ρ Q n := by simp [mom, sub_mul]
lemma mom_smul (c : ℝ) (P n) : mom ρ (c • P) n = c * mom ρ P n := by simp [mom]

variable {ρ} in
lemma parseval {N} (h : P ∈ Sp ρ N) (Q) : Lam ρ (P * Q) = ∑ n ∈ range N, mom ρ P n * ((2 * n + ρ.q) * mom ρ Q n) := by
  have := ρ.q2
  --> this : 2 ≤ ↑ρ.q
  induction h using Submodule.span_induction with
  --> ⊢ (Lam ρ) (0 * Q) = ∑ n ∈ range N, mom ρ 0 n * ((2 * ↑n + ↑ρ.q) * mom ρ Q n)
  | zero => simp [mom]
  --> hx✝ : P ∈ Submodule.span ℝ (jac ρ '' Set.Iio N);  hy✝ : Q ∈ Submodule.span ℝ (jac ρ '' Set.Iio N)
  --> a : (Lam ρ) (P * Q✝) = ∑ n ∈ range N, mom ρ P n * ((2 * ↑n + ↑ρ.q) * mom ρ Q✝ n)
  --> b : (Lam ρ) (Q * Q✝) = ∑ n ∈ range N, mom ρ Q n * ((2 * ↑n + ↑ρ.q) * mom ρ Q✝ n)
  --> ⊢ (Lam ρ) ((P + Q) * Q✝) = ∑ n ∈ range N, mom ρ (P + Q) n * ((2 * ↑n + ↑ρ.q) * mom ρ Q✝ n)
  | add P Q _ _ a b => simp only [add_mul P, add_mul (mom ρ P _), map_add, a, b, mom_add, Finset.sum_add_distrib]
  --> c : ℝ;  hx✝ : x✝ ∈ Submodule.span ℝ (jac ρ '' Set.Iio N)
  --> a : (Lam ρ) (x✝ * Q) = ∑ n ∈ range N, mom ρ x✝ n * ((2 * ↑n + ↑ρ.q) * mom ρ Q n)
  --> ⊢ (Lam ρ) (c • x✝ * Q) = ∑ n ∈ range N, mom ρ (c • x✝) n * ((2 * ↑n + ↑ρ.q) * mom ρ Q n)
  | smul c _ _ a => simp [mom_smul, a, Finset.mul_sum, mul_assoc]
  | mem P h =>
    --> h : P ∈ jac ρ '' Set.Iio N
    obtain ⟨n, hn : n < N, rfl⟩ := h
    --> n : ℕ;  hn : n < N
    --> ⊢ (Lam ρ) (jac ρ n * Q) = ∑ n_1 ∈ range N, mom ρ (jac ρ n) n_1 * ((2 * ↑n_1 + ↑ρ.q) * mom ρ Q n_1)
    simp [mom_jac, hn]; rw [mom, mul_comm Q]; /-> ⊢ (Lam ρ) (jac ρ n * Q) = (2 * ↑n + ↑ρ.q)⁻¹ * ((2 * ↑n + ↑ρ.q) * (Lam ρ) (jac ρ n * Q)) -/ field_simp

/-- `r d/dr + a`. -/
def Th (a : ℝ) : ℝ[X] →ₗ[ℝ] ℝ[X] := (ρ.q : ℝ)⁻¹ • (LinearMap.mulLeft ℝ X).comp derivative + a • LinearMap.id
lemma Th_apply (a P) : Th ρ a P = (ρ.q : ℝ)⁻¹ • (X * derivative P) + a • P := rfl

lemma Th_Th (a b P) : Th ρ a (Th ρ b P) = (a * b) • P + (a + b) • Th ρ 0 P + Th ρ 0 (Th ρ 0 P) :=
  Polynomial.funext fun x => by simp [Th_apply]; /-> ⊢ (↑ρ.q)⁻¹ * (x * ((↑ρ.q)⁻¹ * eval x (derivative P) + (↑ρ.q)⁻¹ * (x * eval x (derivative (derivative P))) + b * eval x (derivative P))) + (a * ((↑ρ.q)⁻¹ * (x * eval x (derivative P))) + a * (b * eval x P)) = a * b * eval x P + (a + b) * ((↑ρ.q)⁻¹ * (x * eval x (derivative P))) + (↑ρ.q)⁻¹ * ((↑ρ.q)⁻¹ * (x * (eval x (derivative P) + x * eval x (derivative (derivative P))))) -/ ring

/-- The polynomials with a zero of order `k` at `r = R`. -/
def Van (k : ℕ) : Submodule ℝ ℝ[X] := LinearMap.range (LinearMap.mulLeft ℝ ((1 - X) ^ k))

lemma Th_van (a : ℝ) (k : ℕ) (P : ℝ[X]) : Th ρ a ((1 - X : ℝ[X]) ^ (k + 1) * P) =
    (1 - X : ℝ[X]) ^ k * ((ρ.q : ℝ)⁻¹ • (X * (1 - X) * derivative P - (k + 1 : ℝ) • (X * P)) + a • ((1 - X) * P)) :=
  Polynomial.funext fun x => by simp [Th_apply, derivative_pow]; /-> ⊢ (↑ρ.q)⁻¹ * (x * (-((↑k + 1) * (1 - x) ^ k * eval x P) + (1 - x) ^ (k + 1) * eval x (derivative P))) + a * ((1 - x) ^ (k + 1) * eval x P) = (1 - x) ^ k * ((↑ρ.q)⁻¹ * (x * (1 - x) * eval x (derivative P) - (↑k + 1) * (x * eval x P)) + a * ((1 - x) * eval x P)) -/ ring

lemma Van.th {k} (h : P ∈ Van (k + 1)) (a) : Th ρ a P ∈ Van k := by
  obtain ⟨P, rfl⟩ := h; /-> ⊢ (Th ρ a) ((LinearMap.mulLeft ℝ ((1 - X) ^ (k + 1))) P) ∈ Van k -/ exact ⟨_, (Th_van ρ a k P).symm⟩
lemma Van.pred {k} (h : P ∈ Van (k + 1)) : P ∈ Van k := by
  obtain ⟨P, rfl⟩ := h; /-> ⊢ (LinearMap.mulLeft ℝ ((1 - X) ^ (k + 1))) P ∈ Van k -/ exact ⟨(1 - X) * P, by simp only [LinearMap.mulLeft_apply]; /-> ⊢ (1 - X) ^ k * ((1 - X) * P) = (1 - X) ^ (k + 1) * P -/ ring⟩
lemma Van.mul {k} (h : P ∈ Van k) (Q) : Q * P ∈ Van k := by
  obtain ⟨P, rfl⟩ := h; /-> ⊢ Q * (LinearMap.mulLeft ℝ ((1 - X) ^ k)) P ∈ Van k -/ exact ⟨Q * P, by simp only [LinearMap.mulLeft_apply]; /-> ⊢ (1 - X) ^ k * (Q * P) = Q * ((1 - X) ^ k * P) -/ ring⟩
lemma Van.eval {k} (h : P ∈ Van (k + 1)) : P.eval 1 = 0 := by obtain ⟨P, rfl⟩ := h; /-> ⊢ Polynomial.eval 1 ((LinearMap.mulLeft ℝ ((1 - X) ^ (k + 1))) P) = 0 -/ simp

def sg (r : ℝ) : ℝ := min ((r / ρ.R) ^ (ρ.q : ℝ)⁻¹) 1
def rad (P : ℝ[X]) (r : ℝ) : ℝ := P.eval (sg ρ r)

lemma sg_in {r} (h0 : 0 ≤ r) (h : r ≤ ρ.R) : sg ρ r = (r / ρ.R) ^ (ρ.q : ℝ)⁻¹ :=
  min_eq_left (Real.rpow_le_one (div_nonneg h0 ρ.hR.le) ((div_le_one ρ.hR).2 h) (by positivity))
lemma sg_pow {r} (h0 : 0 ≤ r) (h : r ≤ ρ.R) : sg ρ r ^ ρ.q = r / ρ.R := by
  rw [sg_in ρ h0 h, Real.rpow_inv_natCast_pow (div_nonneg h0 ρ.hR.le) (by have := ρ.hq; /-> this : 2 ≤ ρ.q  ⊢ ρ.q ≠ 0 -/ omega)]
lemma sg_mem {r} (h0 : 0 ≤ r) : sg ρ r ∈ Set.Icc 0 1 := ⟨by have := ρ.hR; unfold sg; positivity, min_le_right _ _⟩

lemma rad_out (v : P ∈ Van 1) {r} (h : ρ.R ≤ r) : rad ρ P r = 0 := by
  rw [rad, sg, min_eq_right (Real.one_le_rpow ((one_le_div ρ.hR).2 h) (by positivity)), Van.eval v]

def Rm : ℝ[X] →ₗ[ℝ] ℝ[X] := ρ.R • LinearMap.mulLeft ℝ (X ^ ρ.q)
lemma Rm_apply (P) : Rm ρ P = ρ.R • (X ^ ρ.q * P) := rfl
lemma Van.rm {k} (h : P ∈ Van k) : Rm ρ P ∈ Van k := Submodule.smul_mem _ _ (Van.mul h _)

lemma rad_mul (v : P ∈ Van 1) {r} (h0 : 0 ≤ r) : rad ρ (Rm ρ P) r = r * rad ρ P r := by
  have := ρ.hR
  --> this : 0 < ρ.R
  rcases le_total r ρ.R with h | h
  --> h : r ≤ ρ.R
  · simp [rad, Rm_apply, sg_pow ρ h0 h]; /-> ⊢ ρ.R * (r / ρ.R * eval (sg ρ r) P) = r * eval (sg ρ r) P -/ field_simp
  --> h : ρ.R ≤ r
  · rw [rad_out ρ v h, rad_out ρ (Van.rm ρ v) h, mul_zero]

lemma rad_cont (P) : Continuous (rad ρ P) :=
  P.continuous.comp (((Real.continuous_rpow_const (by positivity)).comp (continuous_id.div_const _)).min continuous_const)

lemma rad_bd (P) : ∃ C, ∀ r, 0 ≤ r → ‖rad ρ P r‖ ≤ C :=
  (isCompact_Icc.exists_bound_of_continuousOn P.continuousOn).imp fun _ h _ hr => h _ (sg_mem ρ hr)

lemma rad_int (v : P ∈ Van 1) : ∫ r in Set.Ioi 0, rad ρ P r = ρ.q * ρ.R * Lam ρ P := by
  rw [← Lam_int, intervalIntegral.integral_of_le ρ.hR.le,
    setIntegral_eq_of_subset_of_forall_sdiff_eq_zero measurableSet_Ioi (Set.Ioc_subset_Ioi_self (a := ρ.R))
      fun r h => rad_out ρ v (not_lt.1 fun k => h.2 ⟨h.1, k.le⟩)]
  --> ⊢ ∫ (x : ℝ) in Set.Ioc 0 ρ.R, rad ρ P x ∂volume = ∫ (x : ℝ) in Set.Ioc 0 ρ.R, eval ((x / ρ.R) ^ (↑ρ.q)⁻¹) P ∂volume
  exact setIntegral_congr_fun measurableSet_Ioc fun r h => by rw [rad, sg_in ρ h.1.le h.2]

lemma rad_deriv (v : P ∈ Van 2) {r} (h0 : 0 < r) : HasDerivAt (rad ρ P) (rad ρ (Th ρ 0 P) r / r) r := by
  have z : (derivative P).eval 1 = 0 := by obtain ⟨P, rfl⟩ := v; /-> ⊢ eval 1 (derivative ((LinearMap.mulLeft ℝ ((1 - X) ^ 2)) P)) = 0 -/ simp [derivative_pow]
  have d (s : ℝ) : HasDerivAt (fun s => P.eval (min s 1)) ((derivative P).eval (min s 1)) s := by
    have a (h : s ≤ 1) : HasDerivWithinAt (fun s => P.eval (min s 1)) ((derivative P).eval (min s 1)) (Set.Iic 1) s := by
      rw [min_eq_left h]
      --> ⊢ HasDerivWithinAt (fun s => eval (min s 1) P) (eval s (derivative P)) (Set.Iic 1) s
      exact (P.hasDerivWithinAt s _).congr_of_mem (fun t (ht : t ≤ 1) => by rw [min_eq_left ht]) h
    have b (h : 1 ≤ s) : HasDerivWithinAt (fun s => P.eval (min s 1)) ((derivative P).eval (min s 1)) (Set.Ici 1) s := by
      rw [min_eq_right h, z]
      --> ⊢ HasDerivWithinAt (fun s => eval (min s 1) P) 0 (Set.Ici 1) s
      exact (hasDerivWithinAt_const s _ (P.eval 1)).congr_of_mem (fun t (ht : 1 ≤ t) => by rw [min_eq_right ht]) h
    rcases lt_trichotomy s 1 with h | h | h
    --> h : s < 1
    exacts [(a h.le).hasDerivAt (Iic_mem_nhds h), by simpa using (a h.le).union (b h.ge), (b h.le).hasDerivAt (Ici_mem_nhds h)]
  have := ρ.hR
  --> this : 0 < ρ.R
  have := ρ.q2
  --> this : 2 ≤ ↑ρ.q
  refine ((d _).comp r (((hasDerivAt_id' r).div_const ρ.R).rpow_const (p := (ρ.q : ℝ)⁻¹) (.inl (by positivity)))).congr_deriv ?_
  --> ⊢ eval (min ((r / ρ.R) ^ (↑ρ.q)⁻¹) 1) (derivative P) * (1 / ρ.R * (↑ρ.q)⁻¹ * (r / ρ.R) ^ ((↑ρ.q)⁻¹ - 1)) = rad ρ ((Th ρ 0) P) r / r
  rw [Real.rpow_sub_one (by positivity), rad, sg]
  --> ⊢ … * (1 / ρ.R * (↑ρ.q)⁻¹ * ((r / ρ.R) ^ (↑ρ.q)⁻¹ / (r / ρ.R))) = eval (min ((r / ρ.R) ^ (↑ρ.q)⁻¹) 1) ((Th ρ 0) P) / r
  rcases le_total ((r / ρ.R) ^ (ρ.q : ℝ)⁻¹) 1 with h | h <;> simp [h, Th_apply, z]
  --> h : (r / ρ.R) ^ (↑ρ.q)⁻¹ ≤ 1
  --> ⊢ eval ((r / ρ.R) ^ (↑ρ.q)⁻¹) (derivative P) * (ρ.R⁻¹ * (↑ρ.q)⁻¹ * ((r / ρ.R) ^ (↑ρ.q)⁻¹ / (r / ρ.R))) = (↑ρ.q)⁻¹ * ((r / ρ.R) ^ (↑ρ.q)⁻¹ * eval ((r / ρ.R) ^ (↑ρ.q)⁻¹) (derivative P)) / r
  field_simp

/-! ## Solid harmonics -/

def cf (i : ℕ) (x : Space) : ℂ := if i = 0 then (x 0 + I * x 1) / 2 else if i = 1 then x 2 else -(x 0 - I * x 1) / 2
def co (i : ℕ) : Space →L[ℝ] ℂ := LinearMap.toContinuousLinearMap
  { toFun := cf i
    map_add' x y := by unfold cf; /-> ⊢ (if i = 0 then (↑((x + y).ofLp 0) + I * ↑((x + y).ofLp 1)) / 2 else if i = 1 then ↑((x + y).ofLp 2) else -(↑((x + y).ofLp 0) - I * ↑((x + y).ofLp 1)) / 2) = (if i = 0 then (↑(x.ofLp 0) + I * ↑(x.ofLp 1)) / 2 else if i = 1 then ↑(x.ofLp 2) else -(↑(x.ofLp 0) - I * ↑(x.ofLp 1)) / 2) + if i = 0 then (↑(y.ofLp 0) + I * ↑(y.ofLp 1)) / 2 else if i = 1 then ↑(y.ofLp 2) else -(↑(y.ofLp 0) - I * ↑(y.ofLp 1)) / 2 -/ split_ifs <;> simp <;> ring
    map_smul' c x := by unfold cf; split_ifs <;> simp <;> ring }
lemma co_apply (i x) : co i x = cf i x := rfl

def Rn : ℕ → ℤ → Space → ℂ
  | 0, m, _ => if m = 0 then 1 else 0
  | l + 1, m, x => (l + 1 : ℂ)⁻¹ * (co 0 x * Rn l (m - 1) x + co 1 x * Rn l m x + co 2 x * Rn l (m + 1) x)

def RR (l m : ℤ) (x : Space) : ℂ := if l < 0 then 0 else Rn l.toNat m x

lemma RR_succ (l : ℤ) (h : 0 ≤ l) (m x) :
    RR (l + 1) m x = (l + 1 : ℂ)⁻¹ * (co 0 x * RR l (m - 1) x + co 1 x * RR l m x + co 2 x * RR l (m + 1) x) := by
  lift l to ℕ using h
  --> l : ℕ
  --> ⊢ RR (↑l + 1) m x = (↑↑l + 1)⁻¹ * ((co 0) x * RR (↑l) (m - 1) x + (co 1) x * RR (↑l) m x + (co 2) x * RR (↑l) (m + 1) x)
  simp [RR, show ¬(l : ℤ) + 1 < 0 by omega, show ¬(l : ℤ) < 0 by omega, Rn]

lemma RR_neg {l : ℤ} (h : l < 0) (m) : RR l m = fun _ => 0 := by ext; /-> x✝ : Space  ⊢ RR l m x✝ = 0 -/ simp [RR, h]
lemma RR_zero (m) : RR 0 m = fun _ => if m = 0 then 1 else 0 := by ext; /-> x✝ : Space  ⊢ RR 0 m x✝ = if m = 0 then 1 else 0 -/ simp [RR, Rn]

@[elab_as_elim] lemma level_ind {p : ℤ → Prop} (neg : ∀ l < 0, p l) (zero : p 0)
    (succ : ∀ l : ℤ, 0 ≤ l → (l + 1 : ℂ) ≠ 0 → p l → p (l + 1)) (l) : p l := by
  rcases lt_or_ge l 0 with h | h
  --> h : l < 0
  exacts [neg l h, Int.leInduction (motive := fun l _ => p l) zero (fun l h => succ l h (by norm_cast; omega)) l h]

lemma RR_van (l m x) (h : l < m ∨ l < -m) : RR l m x = 0 := by
  induction l using level_ind generalizing m with
  --> k : l < 0
  | neg l k => simp [RR_neg k]
  --> h : 0 < m ∨ 0 < -m  ⊢ RR 0 m x = 0
  | zero => simp [RR_zero]; /-> ⊢ ¬m = 0 -/ omega
  --> k : 0 ≤ l;  a✝ : ↑l + 1 ≠ 0;  ih : ∀ (m : ℤ), l < m ∨ l < -m → RR l m x = 0
  --> h : l + 1 < m ∨ l + 1 < -m  ⊢ RR (l + 1) m x = 0
  | succ l k _ ih => rw [RR_succ l k, ih _ (by omega), ih _ (by omega), ih _ (by omega)]; /-> ⊢ (↑l + 1)⁻¹ * ((co 0) x * 0 + (co 1) x * 0 + (co 2) x * 0) = 0 -/ simp

lemma RR_E (l m : ℤ) (x) : l * RR l m x = co 0 x * RR (l - 1) (m - 1) x + co 1 x * RR (l - 1) m x + co 2 x * RR (l - 1) (m + 1) x := by
  induction l using level_ind with
  --> k : l < 0
  | neg l k => simp [RR_neg k, RR_neg (show l - 1 < 0 by omega)]
  --> ⊢ ↑0 * RR 0 m x = (co 0) x * RR (0 - 1) (m - 1) x + (co 1) x * RR (0 - 1) m x + (co 2) x * RR (0 - 1) (m + 1) x
  | zero => simp [RR_neg]
  --> k : 0 ≤ l;  n : ↑l + 1 ≠ 0
  --> a✝ : ↑l * RR l m x = (co 0) x * RR (l - 1) (m - 1) x + (co 1) x * RR (l - 1) m x + (co 2) x * RR (l - 1) (m + 1) x
  --> ⊢ ↑(l + 1) * RR (l + 1) m x = (co 0) x * RR (l + 1 - 1) (m - 1) x + (co 1) x * RR (l + 1 - 1) m x + (co 2) x * RR (l + 1 - 1) (m + 1) x
  | succ l k n _ => simp [RR_succ l k, n]

lemma RR_Z (l m : ℤ) (x) : m * RR l m x = co 0 x * RR (l - 1) (m - 1) x - co 2 x * RR (l - 1) (m + 1) x := by
  induction l using level_ind generalizing m with
  --> k : l < 0
  | neg l k => simp [RR_neg k, RR_neg (show l - 1 < 0 by omega)]
  --> ⊢ ↑m * RR 0 m x = (co 0) x * RR (0 - 1) (m - 1) x - (co 2) x * RR (0 - 1) (m + 1) x
  | zero => simp [RR_neg, RR_zero]
  | succ l k n ih =>
    --> k : 0 ≤ l;  n : ↑l + 1 ≠ 0
    --> ih : ∀ (m : ℤ), ↑m * RR l m x = (co 0) x * RR (l - 1) (m - 1) x - (co 2) x * RR (l - 1) (m + 1) x
    --> ⊢ ↑m * RR (l + 1) m x = (co 0) x * RR (l + 1 - 1) (m - 1) x - (co 2) x * RR (l + 1 - 1) (m + 1) x
    have a := ih (m - 1); have b := ih (m + 1); have c := RR_E l (m - 1) x; have d := RR_E l (m + 1) x
    --> a : ↑(m - 1) * RR l (m - 1) x = (co 0) x * RR (l - 1) (m - 1 - 1) x - (co 2) x * RR (l - 1) (m - 1 + 1) x
    --> b : ↑(m + 1) * RR l (m + 1) x = (co 0) x * RR (l - 1) (m + 1 - 1) x - (co 2) x * RR (l - 1) (m + 1 + 1) x
    --> c : ↑l * RR l (m - 1) x = (co 0) x * RR (l - 1) (m - 1 - 1) x + (co 1) x * RR (l - 1) (m - 1) x + (co 2) x * RR (l - 1) (m - 1 + 1) x
    --> d : ↑l * RR l (m + 1) x = (co 0) x * RR (l - 1) (m + 1 - 1) x + (co 1) x * RR (l - 1) (m + 1) x + (co 2) x * RR (l - 1) (m + 1 + 1) x
    simp [RR_succ l k] at a b c d ⊢; field_simp
    --> a : (↑m - 1) * RR l (m - 1) x = (co 0) x * RR (l - 1) (m - 1 - 1) x - (co 2) x * RR (l - 1) m x
    --> b : (↑m + 1) * RR l (m + 1) x = (co 0) x * RR (l - 1) m x - (co 2) x * RR (l - 1) (m + 1 + 1) x
    --> c : ↑l * RR l (m - 1) x = … + (co 2) x * RR (l - 1) m x
    --> d : ↑l * RR l (m + 1) x = (co 0) x * RR (l - 1) m x + (co 1) x * RR (l - 1) (m + 1) x + (co 2) x * RR (l - 1) (m + 1 + 1) x
    --> ⊢ ↑m * ((co 0) x * RR l (m - 1) x + (co 1) x * RR l m x + (co 2) x * RR l (m + 1) x) = (↑l + 1) * ((co 0) x * RR l (m - 1) x - (co 2) x * RR l (m + 1) x)
    linear_combination co 0 x * (a - c) + co 1 x * ih m + co 2 x * (b + d)

lemma RR_D (l m : ℤ) (x) : HasFDerivAt (RR l m) (RR (l - 1) (m - 1) x • co 0 + RR (l - 1) m x • co 1 + RR (l - 1) (m + 1) x • co 2) x := by
  induction l using level_ind generalizing m with
  --> k : l < 0
  | neg l k => rw [RR_neg k]; /-> ⊢ HasFDerivAt (fun x => 0) (RR (l - 1) (m - 1) x • co 0 + RR (l - 1) m x • co 1 + RR (l - 1) (m + 1) x • co 2) x -/ exact (hasFDerivAt_const _ x).congr_fderiv (by ext1; /-> ⊢ 0 x✝ = (RR (l - 1) (m - 1) x • co 0 + RR (l - 1) m x • co 1 + RR (l - 1) (m + 1) x • co 2) x✝ -/ simp [RR_neg (show l - 1 < 0 by omega)])
  --> ⊢ HasFDerivAt (RR 0 m) (RR (0 - 1) (m - 1) x • co 0 + RR (0 - 1) m x • co 1 + RR (0 - 1) (m + 1) x • co 2) x
  | zero => rw [RR_zero]; /-> ⊢ HasFDerivAt (fun x => if m = 0 then 1 else 0) … x -/ exact (hasFDerivAt_const _ x).congr_fderiv (by ext1; /-> ⊢ 0 x✝ = (RR (0 - 1) (m - 1) x • co 0 + RR (0 - 1) m x • co 1 + RR (0 - 1) (m + 1) x • co 2) x✝ -/ simp [RR_neg])
  | succ l k n ih =>
    --> k : 0 ≤ l;  n : ↑l + 1 ≠ 0
    --> ih : ∀ (m : ℤ), HasFDerivAt (RR l m) (RR (l - 1) (m - 1) x • co 0 + RR (l - 1) m x • co 1 + RR (l - 1) (m + 1) x • co 2) x
    --> ⊢ HasFDerivAt (RR (l + 1) m) (RR (l + 1 - 1) (m - 1) x • co 0 + RR (l + 1 - 1) m x • co 1 + RR (l + 1 - 1) (m + 1) x • co 2) x
    rw [show RR (l + 1) m = _ from _root_.funext (RR_succ l k m)]
    --> ⊢ HasFDerivAt (fun x => (↑l + 1)⁻¹ * ((co 0) x * RR l (m - 1) x + (co 1) x * RR l m x + (co 2) x * RR l (m + 1) x)) … x
    have d (i m) := (co i).hasFDerivAt.fun_mul (ih m)
    --> d : ∀ (i : ℕ) (m : ℤ), HasFDerivAt (fun i_1 => (co i) i_1 * RR l m i_1) ((co i) x • (RR (l - 1) (m - 1) x • co 0 + RR (l - 1) m x • co 1 + RR (l - 1) (m + 1) x • co 2) + RR l m x • co i) x
    refine ((((d _ _).fun_add (d _ _)).fun_add (d _ _)).const_mul _).congr_fderiv ?_
    ext1 v
    --> v : Space
    --> ⊢ ((↑l + 1)⁻¹ • ((co 0) x • (RR (l - 1) (m - 1 - 1) x • co 0 + RR (l - 1) (m - 1) x • co 1 + RR (l - 1) (m - 1 + 1) x • co 2) + RR l (m - 1) x • co 0 + ((co 1) x • (RR (l - 1) (m - 1) x • co 0 + RR (l - 1) m x • co 1 + RR (l - 1) (m + 1) x • co 2) + RR l m x • co 1) + ((co 2) x • (RR (l - 1) (m + 1 - 1) x • co 0 + RR (l - 1) (m + 1) x • co 1 + RR (l - 1) (m + 1 + 1) x • co 2) + RR l (m + 1) x • co 2))) v = … v
    have c := RR_E l (m - 1) x; have e := RR_E l (m + 1) x
    --> c : ↑l * RR l (m - 1) x = (co 0) x * RR (l - 1) (m - 1 - 1) x + (co 1) x * RR (l - 1) (m - 1) x + (co 2) x * RR (l - 1) (m - 1 + 1) x
    --> e : ↑l * RR l (m + 1) x = (co 0) x * RR (l - 1) (m + 1 - 1) x + (co 1) x * RR (l - 1) (m + 1) x + (co 2) x * RR (l - 1) (m + 1 + 1) x
    simp at c e ⊢; field_simp
    --> c : ↑l * RR l (m - 1) x = … + (co 2) x * RR (l - 1) m x
    --> e : ↑l * RR l (m + 1) x = (co 0) x * RR (l - 1) m x + (co 1) x * RR (l - 1) (m + 1) x + (co 2) x * RR (l - 1) (m + 1 + 1) x
    --> ⊢ (long)
    linear_combination -(co 0 v * c + co 1 v * RR_E l m x + co 2 v * e)

@[fun_prop] lemma RR_cont (l m) : Continuous (RR l m) := continuous_iff_continuousAt.2 fun x => (RR_D l m x).continuousAt

lemma RR_smooth (l m) : ContDiff ℝ (⊤ : ℕ∞) (RR l m) := by
  induction l using level_ind generalizing m with
  --> k : l < 0
  | neg l k => rw [RR_neg k]; /-> ⊢ ContDiff ℝ ↑⊤ fun x => 0 -/ fun_prop
  --> ⊢ ContDiff ℝ (↑⊤) (RR 0 m)
  | zero => rw [RR_zero]; /-> ⊢ ContDiff ℝ ↑⊤ fun x => if m = 0 then 1 else 0 -/ exact contDiff_const
  --> k : 0 ≤ l;  n : ↑l + 1 ≠ 0;  ih : ∀ (m : ℤ), ContDiff ℝ (↑⊤) (RR l m)
  --> ⊢ ContDiff ℝ (↑⊤) (RR (l + 1) m)
  | succ l k n ih => rw [show RR (l + 1) m = _ from _root_.funext (RR_succ l k m)]; /-> ⊢ ContDiff ℝ ↑⊤ fun x => (↑l + 1)⁻¹ * ((co 0) x * RR l (m - 1) x + (co 1) x * RR l m x + (co 2) x * RR l (m + 1) x) -/ fun_prop

lemma RR_hom (l m x) {r : ℝ} (h : r ≠ 0) : RR l m (r • x) = (r : ℂ) ^ l * RR l m x := by
  induction l using level_ind generalizing m with
  --> k : l < 0
  | neg l k => simp [RR_neg k]
  --> ⊢ RR 0 m (r • x) = ↑r ^ 0 * RR 0 m x
  | zero => simp [RR_zero]
  --> k : 0 ≤ l;  n : ↑l + 1 ≠ 0;  ih : ∀ (m : ℤ), RR l m (r • x) = ↑r ^ l * RR l m x
  --> ⊢ RR (l + 1) m (r • x) = ↑r ^ (l + 1) * RR (l + 1) m x
  | succ l k n ih => simp [RR_succ l k, ih, zpow_add_one₀ (Complex.ofReal_ne_zero.2 h)]; /-> ⊢ (↑l + 1)⁻¹ * (↑r * (co 0) x * (↑r ^ l * RR l (m - 1) x) + ↑r * (co 1) x * (↑r ^ l * RR l m x) + ↑r * (co 2) x * (↑r ^ l * RR l (m + 1) x)) = ↑r ^ l * ↑r * ((↑l + 1)⁻¹ * ((co 0) x * RR l (m - 1) x + (co 1) x * RR l m x + (co 2) x * RR l (m + 1) x)) -/ ring

def kap (i : ℕ) (l m : ℝ) : ℝ :=
  if i = 0 then -((l - m + 1) * (l - m + 2)) else if i = 1 then (l + 1 - m) * (l + 1 + m) else -((l + m + 1) * (l + m + 2))

lemma co_inner (x v : Space) : (inner ℝ x v : ℝ) = co 1 x * co 1 v - 2 * co 0 x * co 2 v - 2 * co 2 x * co 0 v := by
  simp [co_apply, cf, PiLp.inner_apply, Fin.sum_univ_three]
  --> ⊢ ↑(v.ofLp 0) * ↑(x.ofLp 0) + ↑(v.ofLp 1) * ↑(x.ofLp 1) + ↑(v.ofLp 2) * ↑(x.ofLp 2) = ↑(x.ofLp 2) * ↑(v.ofLp 2) - 2 * ((↑(x.ofLp 0) + I * ↑(x.ofLp 1)) / 2) * ((I * ↑(v.ofLp 1) - ↑(v.ofLp 0)) / 2) - 2 * ((I * ↑(x.ofLp 1) - ↑(x.ofLp 0)) / 2) * ((↑(v.ofLp 0) + I * ↑(v.ofLp 1)) / 2)
  linear_combination (x 1 * v 1 : ℂ) * Complex.I_sq

lemma RR_mul (l m : ℤ) (x) :
    (2 * l + 1) * (-2 * co 2 x) * RR l m x = ‖x‖ ^ 2 * RR (l - 1) (m - 1) x + kap 0 l m * RR (l + 1) (m - 1) x ∧
    (2 * l + 1) * co 1 x * RR l m x = ‖x‖ ^ 2 * RR (l - 1) m x + kap 1 l m * RR (l + 1) m x ∧
    (2 * l + 1) * (-2 * co 0 x) * RR l m x = ‖x‖ ^ 2 * RR (l - 1) (m + 1) x + kap 2 l m * RR (l + 1) (m + 1) x := by
  have n := co_inner x x
  --> n : ↑(inner ℝ x x) = (co 1) x * (co 1) x - 2 * (co 0) x * (co 2) x - 2 * (co 2) x * (co 0) x
  have A (l m : ℤ) : (l + m) * RR l m x = co 1 x * RR (l - 1) m x + 2 * co 0 x * RR (l - 1) (m - 1) x := by
    linear_combination RR_E l m x + RR_Z l m x
  have B (l m : ℤ) : (l - m) * RR l m x = co 1 x * RR (l - 1) m x + 2 * co 2 x * RR (l - 1) (m + 1) x := by
    linear_combination RR_E l m x - RR_Z l m x
  have a0 := A (l + 1) m; have b0 := B (l + 1) m; have a1 := A (l + 1) (m + 1); have b1 := B (l + 1) (m - 1)
  --> a0 : (↑(l + 1) + ↑m) * RR (l + 1) m x = (co 1) x * RR (l + 1 - 1) m x + 2 * (co 0) x * RR (l + 1 - 1) (m - 1) x
  --> b0 : (↑(l + 1) - ↑m) * RR (l + 1) m x = (co 1) x * RR (l + 1 - 1) m x + 2 * (co 2) x * RR (l + 1 - 1) (m + 1) x
  --> a1 : (↑(l + 1) + ↑(m + 1)) * RR (l + 1) (m + 1) x = (co 1) x * RR (l + 1 - 1) (m + 1) x + 2 * (co 0) x * RR (l + 1 - 1) (m + 1 - 1) x
  --> b1 : (↑(l + 1) - ↑(m - 1)) * RR (l + 1) (m - 1) x = (co 1) x * RR (l + 1 - 1) (m - 1) x + 2 * (co 2) x * RR (l + 1 - 1) (m - 1 + 1) x
  have a2 := A l (m + 1); have b2 := B l (m - 1)
  --> a2 : (↑l + ↑(m + 1)) * RR l (m + 1) x = (co 1) x * RR (l - 1) (m + 1) x + 2 * (co 0) x * RR (l - 1) (m + 1 - 1) x
  --> b2 : (↑l - ↑(m - 1)) * RR l (m - 1) x = (co 1) x * RR (l - 1) (m - 1) x + 2 * (co 2) x * RR (l - 1) (m - 1 + 1) x
  simp at n a0 b0 a1 b1 a2 b2
  --> n : ↑‖x‖ ^ 2 = (co 1) x * (co 1) x - 2 * (co 0) x * (co 2) x - 2 * (co 2) x * (co 0) x
  --> a0 : (↑l + 1 + ↑m) * RR (l + 1) m x = (co 1) x * RR l m x + 2 * (co 0) x * RR l (m - 1) x
  --> b0 : (↑l + 1 - ↑m) * RR (l + 1) m x = (co 1) x * RR l m x + 2 * (co 2) x * RR l (m + 1) x
  --> a1 : (↑l + 1 + (↑m + 1)) * RR (l + 1) (m + 1) x = (co 1) x * RR l (m + 1) x + 2 * (co 0) x * RR l m x
  --> b1 : (↑l + 1 - (↑m - 1)) * RR (l + 1) (m - 1) x = (co 1) x * RR l (m - 1) x + 2 * (co 2) x * RR l m x
  --> a2 : (↑l + (↑m + 1)) * RR l (m + 1) x = (co 1) x * RR (l - 1) (m + 1) x + 2 * (co 0) x * RR (l - 1) m x
  --> b2 : (↑l - (↑m - 1)) * RR l (m - 1) x = (co 1) x * RR (l - 1) (m - 1) x + 2 * (co 2) x * RR (l - 1) m x
  simp [kap, n]
  refine ⟨?_, ?_, ?_⟩
  --> ⊢ -((2 * ↑l + 1) * (2 * (co 2) x) * RR l m x) = ((co 1) x * (co 1) x - 2 * (co 0) x * (co 2) x - 2 * (co 2) x * (co 0) x) * RR (l - 1) (m - 1) x + -((↑l - ↑m + 1) * (↑l - ↑m + 2) * RR (l + 1) (m - 1) x)
  · linear_combination (l - m + 1) * b1 + co 1 x * b2 - 2 * co 2 x * A l m
  --> ⊢ (2 * ↑l + 1) * (co 1) x * RR l m x = ((co 1) x * (co 1) x - 2 * (co 0) x * (co 2) x - 2 * (co 2) x * (co 0) x) * RR (l - 1) m x + (↑l + 1 - ↑m) * (↑l + 1 + ↑m) * RR (l + 1) m x
  · linear_combination -((l + 1 - m) * a0 + 2 * co 0 x * b2 - co 1 x * A l m)
  --> ⊢ -((2 * ↑l + 1) * (2 * (co 0) x) * RR l m x) = ((co 1) x * (co 1) x - 2 * (co 0) x * (co 2) x - 2 * (co 2) x * (co 0) x) * RR (l - 1) (m + 1) x + -((↑l + ↑m + 1) * (↑l + ↑m + 2) * RR (l + 1) (m + 1) x)
  · linear_combination (l + m + 1) * a1 + co 1 x * a2 - 2 * co 0 x * B l m

end Hole
end

noncomputable section
namespace Hole
open Filter Topology Polynomial ComplexConjugate
open Finset (range sum_range_succ)
open Complex (I)

/-! ## Products of a radial function and a spherical harmonic -/

variable (ρ : Ra) {P Q : ℝ[X]} {x : Space}

def YY (l m : ℤ) (x : Space) : ℂ := (‖x‖ ^ (-l) : ℝ) • RR l m x
def mode (p : ℕ) (P : ℝ[X]) (l m : ℤ) (x : Space) : ℂ := (rad ρ P ‖x‖ / ‖x‖ ^ p : ℝ) • YY l m x

lemma YY_ray (l m) {r : ℝ} (h : 0 < r) (x) : YY l m (r • x) = YY l m x := by
  have : (r : ℂ) ^ l ≠ 0 := zpow_ne_zero _ (by simpa using h.ne')
  simp [YY, RR_hom l m x h.ne', norm_smul, abs_of_pos h, mul_zpow]; /-> ⊢ (↑‖x‖ ^ l)⁻¹ * (↑r ^ l)⁻¹ * (↑r ^ l * RR l m x) = (↑‖x‖ ^ l)⁻¹ * RR l m x -/ field_simp

lemma YY_dir (l m) {r : ℝ} (h : 0 < r) (p) : YY l m (r • dir p) = RR l m (dir p) := by rw [YY_ray l m h]; /-> ⊢ YY l m (dir p) = RR l m (dir p) -/ simp [YY]

lemma norm_deriv (hx : x ≠ 0) : HasFDerivAt (‖·‖) (‖x‖⁻¹ • innerSL ℝ x) x := by
  have := (hasStrictFDerivAt_norm_sq x).hasFDerivAt.sqrt (by simpa)
  --> this : HasFDerivAt (fun y => √(‖y‖ ^ 2)) ((1 / (2 * √(‖x‖ ^ 2))) • 2 • (innerSL ℝ) x) x
  simp only [Real.sqrt_sq (norm_nonneg _)] at this
  --> this : HasFDerivAt (fun y => ‖y‖) ((1 / (2 * ‖x‖)) • 2 • (innerSL ℝ) x) x
  exact this.congr_fderiv (by ext1; simp; /-> ⊢ ‖x‖⁻¹ * 2⁻¹ * (2 * inner ℝ x x✝) = ‖x‖⁻¹ * inner ℝ x x✝ -/ ring)

def gm (v : Space) (p : ℕ) (A B : ℝ[X]) (l m : ℤ) (x : Space) : ℂ :=
  ∑ i ∈ range 3, co i v / (2 * l + 1) * (kap i l m * mode ρ p A (l + 1) (m + i - 1) x + mode ρ p B (l - 1) (m + i - 1) x)

lemma odd_ne (l : ℤ) : (2 * l + 1 : ℂ) ≠ 0 := by norm_cast; /-> ⊢ ¬2 * l + 1 = 0 -/ omega
lemma two_sub (m : ℤ) : m + 2 - 1 = m + 1 := by ring

lemma gm_eq (hx : x ≠ 0) (v p A B) (l m : ℤ) : gm ρ v p A B l m x = (rad ρ A ‖x‖ * (inner ℝ x v : ℝ) / ‖x‖ * RR l m x +
    (rad ρ B ‖x‖ - rad ρ A ‖x‖) / (2 * l + 1) * ‖x‖ * (RR (l - 1) (m - 1) x * co 0 v + RR (l - 1) m x * co 1 v + RR (l - 1) (m + 1) x * co 2 v))
      / ‖x‖ ^ p / ‖x‖ ^ l := by
  have n : (‖x‖ : ℂ) ≠ 0 := by simpa
  have := zpow_ne_zero l n
  --> this : ↑‖x‖ ^ l ≠ 0
  have := odd_ne l
  --> this : 2 * ↑l + 1 ≠ 0
  obtain ⟨a, b, c⟩ := RR_mul l m x
  --> a : (2 * ↑l + 1) * (-2 * (co 2) x) * RR l m x = ↑‖x‖ ^ 2 * RR (l - 1) (m - 1) x + ↑(kap 0 ↑l ↑m) * RR (l + 1) (m - 1) x
  --> b : (2 * ↑l + 1) * (co 1) x * RR l m x = ↑‖x‖ ^ 2 * RR (l - 1) m x + ↑(kap 1 ↑l ↑m) * RR (l + 1) m x
  --> c : (2 * ↑l + 1) * (-2 * (co 0) x) * RR l m x = ↑‖x‖ ^ 2 * RR (l - 1) (m + 1) x + ↑(kap 2 ↑l ↑m) * RR (l + 1) (m + 1) x
  simp [gm, sum_range_succ, mode, YY, two_sub, co_inner, zpow_add₀ n, zpow_sub₀ n]
  linear_combination (norm := skip) -(rad ρ A ‖x‖ / ‖x‖ / ‖x‖ ^ p / ‖x‖ ^ l / (2 * l + 1) : ℂ) * (co 0 v * a + co 1 v * b + co 2 v * c)
  generalize (2 * l + 1 : ℂ) = y at *
  --> y : ℂ;  this : y ≠ 0
  --> a : y * (-2 * (co 2) x) * RR l m x = ↑‖x‖ ^ 2 * RR (l - 1) (m - 1) x + ↑(kap 0 ↑l ↑m) * RR (l + 1) (m - 1) x
  --> b : y * (co 1) x * RR l m x = ↑‖x‖ ^ 2 * RR (l - 1) m x + ↑(kap 1 ↑l ↑m) * RR (l + 1) m x
  --> c : y * (-2 * (co 0) x) * RR l m x = ↑‖x‖ ^ 2 * RR (l - 1) (m + 1) x + ↑(kap 2 ↑l ↑m) * RR (l + 1) (m + 1) x
  --> ⊢ (long)
  field_simp; ring

lemma mode_D (h : P ∈ Van 2) (hx : x ≠ 0) (p : ℕ) (l m : ℤ) : DifferentiableAt ℝ (mode ρ p P l m) x ∧
    ∀ v, dd v (mode ρ p P l m) x = gm ρ v (p + 1) (Th ρ (-l - p) P) (Th ρ (l + 1 - p) P) l m x := by
  have r : 0 < ‖x‖ := by simpa
  have n : (‖x‖ : ℂ) ≠ 0 := by simpa
  have := zpow_ne_zero l n
  --> this : ↑‖x‖ ^ l ≠ 0
  have := odd_ne l
  --> this : 2 * ↑l + 1 ≠ 0
  have dp : HasDerivAt (fun r : ℝ => r ^ p) (p * ‖x‖ ^ p / ‖x‖) ‖x‖ :=
    (hasDerivAt_pow p _).congr_deriv (by cases p <;> simp; field_simp; /-> ⊢ ‖x‖ ^ n✝ * ‖x‖ = ‖x‖ ^ (n✝ + 1) -/ ring)
  have d : HasFDerivAt (mode ρ p P l m) _ x := (((rad_deriv ρ h r).fun_div dp (by positivity)).comp_hasFDerivAt x (norm_deriv hx)).fun_smul
    (((hasDerivAt_zpow (-l) ‖x‖ (.inl r.ne')).comp_hasFDerivAt x (norm_deriv hx)).fun_smul (RR_D l m x))
  --> d : HasFDerivAt (mode ρ p P l m) (((fun y => rad ρ P y / y ^ p) ∘ norm) x • (((fun x => x ^ (-l)) ∘ norm) x • (RR (l - 1) (m - 1) x • co 0 + RR (l - 1) m x • co 1 + RR (l - 1) (m + 1) x • co 2) + ((↑(-l) * ‖x‖ ^ (-l - 1)) • ‖x‖⁻¹ • (innerSL ℝ) x).smulRight (RR l m x)) + (((rad ρ ((Th ρ 0) P) ‖x‖ / ‖x‖ * ‖x‖ ^ p - rad ρ P ‖x‖ * (↑p * ‖x‖ ^ p / ‖x‖)) / (‖x‖ ^ p) ^ 2) • ‖x‖⁻¹ • (innerSL ℝ) x).smulRight (YY l m x)) x
  refine ⟨d.differentiableAt, fun v => ?_⟩
  --> v : Space
  have e : rad ρ (Th ρ (l + 1 - p) P) ‖x‖ = rad ρ (Th ρ (-l - p) P) ‖x‖ + (2 * l + 1) * rad ρ P ‖x‖ := by simp [rad, Th_apply]; /-> ⊢ (↑ρ.q)⁻¹ * (sg ρ ‖x‖ * eval (sg ρ ‖x‖) (derivative P)) + (↑l + 1 - ↑p) * eval (sg ρ ‖x‖) P = (↑ρ.q)⁻¹ * (sg ρ ‖x‖ * eval (sg ρ ‖x‖) (derivative P)) + (-↑l - ↑p) * eval (sg ρ ‖x‖) P + (2 * ↑l + 1) * eval (sg ρ ‖x‖) P -/ ring
  have e' : rad ρ (Th ρ (-l - p) P) ‖x‖ = rad ρ (Th ρ 0 P) ‖x‖ - (l + p) * rad ρ P ‖x‖ := by simp [rad, Th_apply]; /-> ⊢ (↑ρ.q)⁻¹ * (sg ρ ‖x‖ * eval (sg ρ ‖x‖) (derivative P)) + (-↑l - ↑p) * eval (sg ρ ‖x‖) P = (↑ρ.q)⁻¹ * (sg ρ ‖x‖ * eval (sg ρ ‖x‖) (derivative P)) - (↑l + ↑p) * eval (sg ρ ‖x‖) P -/ ring
  rw [dd, d.fderiv, gm_eq ρ hx, e, e']
  simp [zpow_sub₀ n, this, YY]; field_simp; ring

lemma mode_bd (h : P ∈ Van 1) (p l m) : Bd p (mode ρ p P l m) := by
  obtain ⟨C, hC⟩ := rad_bd ρ P
  --> C : ℝ;  hC : ∀ (r : ℝ), 0 ≤ r → ‖rad ρ P r‖ ≤ C
  obtain ⟨D, hD⟩ := (isCompact_sphere (0 : Space) 1).exists_bound_of_continuousOn (RR_cont l m).continuousOn
  --> D : ℝ;  hD : ∀ x ∈ Metric.sphere 0 1, ‖RR l m x‖ ≤ D
  refine ⟨fun x hx => ?_, ⟨C * D, fun x hx => ?_⟩, ρ.R, fun x _ k => by simp [mode, rad_out ρ h k]⟩ <;> have r : 0 < ‖x‖ := by simpa
  --> x : Space;  hx : x ≠ 0;  r : 0 < ‖x‖  ⊢ ContinuousAt (mode ρ p P l m) x
  · have n := continuous_norm.continuousAt (x := x)
    --> n : ContinuousAt (fun a => ‖a‖) x
    exact (((rad_cont ρ P).continuousAt.comp n).div (n.pow p) (by simp [hx])).smul ((n.zpow₀ (-l) (.inl r.ne')).smul (RR_cont l m).continuousAt)
  --> x : Space;  hx : x ≠ 0;  r : 0 < ‖x‖  ⊢ ‖x‖ ^ p * ‖mode ρ p P l m x‖ ≤ C * D
  · have u : ‖‖x‖⁻¹ • x‖ = 1 := by simp [norm_smul, hx]
    refine le_trans (le_of_eq ?_) (norm_mul_le_of_le (a₁ := (rad ρ P ‖x‖ : ℂ)) (by simpa using hC _ r.le) (hD _ (mem_sphere_zero_iff_norm.2 u)))
    --> ⊢ ‖x‖ ^ p * ‖mode ρ p P l m x‖ = ‖↑(rad ρ P ‖x‖) * RR l m (‖x‖⁻¹ • x)‖
    rw [mode, ← YY_ray l m (inv_pos.2 r), YY, u]; simp; /-> ⊢ ‖x‖ ^ p * (|rad ρ P ‖x‖| / ‖x‖ ^ p * ‖RR l m (‖x‖⁻¹ • x)‖) = |rad ρ P ‖x‖| * ‖RR l m (‖x‖⁻¹ • x)‖ -/ field_simp

lemma Reg.cmul {n p} {f : Space → ℂ} (h : Reg n p f) (c : ℂ) : Reg n p fun x => c * f x := h.clm (c • .id ℝ ℂ)

lemma gm_reg {n p A B} (a : ∀ l m, Reg n p (mode ρ p A l m)) (b : ∀ l m, Reg n p (mode ρ p B l m)) (v l m) : Reg n p (gm ρ v p A B l m) :=
  Reg.sum _ fun _ => (((a _ _).cmul _).add (b _ _)).cmul _

lemma mode_reg {n} (h : P ∈ Van (n + 1)) (p l m) : Reg n p (mode ρ p P l m) := by
  induction n generalizing P p l m with
  --> h : P ∈ Van (0 + 1)  ⊢ Reg 0 p (mode ρ p P l m)
  | zero => exact mode_bd ρ h p l m
  | succ n ih =>
    --> ih : ∀ {P : ℝ[X]}, P ∈ Van (n + 1) → ∀ (p : ℕ) (l m : ℤ), Reg n p (mode ρ p P l m)
    --> h : P ∈ Van (n + 1 + 1)  ⊢ Reg (n + 1) p (mode ρ p P l m)
    have v : P ∈ Van 2 := by obtain ⟨P, rfl⟩ := h; /-> ⊢ (LinearMap.mulLeft ℝ ((1 - X) ^ (n + 1 + 1))) P ∈ Van 2 -/ exact ⟨(1 - X) ^ n * P, by simp only [LinearMap.mulLeft_apply]; /-> ⊢ (1 - X) ^ 2 * ((1 - X) ^ n * P) = (1 - X) ^ (n + 1 + 1) * P -/ ring⟩
    exact ⟨mode_bd ρ (Van.pred v) p l m, fun x hx => (mode_D ρ v hx p l m).1, fun w =>
      (gm_reg ρ (ih (Van.th ρ h _) _) (ih (Van.th ρ h _) _) w l m).congr fun x hx => ((mode_D ρ v hx p l m).2 w).symm⟩

lemma gm_D {A B} (a : A ∈ Van 2) (b : B ∈ Van 2) (hx : x ≠ 0) (v w) (l m : ℤ) : dd w (gm ρ v 1 A B l m) x =
    ∑ i ∈ range 3, ∑ k ∈ range 3, co i v * co k w *
      ((kap i l m / (2 * l + 3) * (kap k (l + 1) (m + i - 1) * mode ρ 2 (Th ρ (-l - 2) A) (l + 2) (m + i + k - 2) x
        + mode ρ 2 (Th ρ (l + 1) A) l (m + i + k - 2) x)
      + (kap k (l - 1) (m + i - 1) * mode ρ 2 (Th ρ (-l) B) l (m + i + k - 2) x
        + mode ρ 2 (Th ρ (l - 1) B) (l - 2) (m + i + k - 2) x) / (2 * l - 1)) / (2 * l + 1)) := by
  have d {A} (a : A ∈ Van 2) (l m) := (mode_D ρ a hx 1 l m).1.hasFDerivAt
  --> d : ∀ {A : ℝ[X]}, A ∈ Van 2 → ∀ (l m : ℤ), HasFDerivAt (mode ρ 1 A l m) (fderiv ℝ (mode ρ 1 A l m) x) x
  have e {A} (a : A ∈ Van 2) (l m) := (mode_D ρ a hx 1 l m).2 w
  --> e : ∀ {A : ℝ[X]}, A ∈ Van 2 → ∀ (l m : ℤ), dd w (mode ρ 1 A l m) x = gm ρ w (1 + 1) ((Th ρ (-↑l - ↑1)) A) ((Th ρ (↑l + 1 - ↑1)) A) l m x
  have : HasFDerivAt (gm ρ v 1 A B l m) _ x := HasFDerivAt.fun_sum fun (i : ℕ) _ =>
    (((d a (l + 1) (m + i - 1)).const_mul (kap i l m : ℂ)).fun_add (d b (l - 1) (m + i - 1))).const_mul (co i v / (2 * l + 1))
  --> this : HasFDerivAt (gm ρ v 1 A B l m) (∑ i ∈ range 3, ((co i) v / (2 * ↑l + 1)) • (↑(kap i ↑l ↑m) • fderiv ℝ (mode ρ 1 A (l + 1) (m + ↑i - 1)) x + fderiv ℝ (mode ρ 1 B (l - 1) (m + ↑i - 1)) x)) x
  simp only [dd] at e
  --> e : ∀ {A : ℝ[X]}, A ∈ Van 2 → ∀ (l m : ℤ), (fderiv ℝ (mode ρ 1 A l m) x) w = …
  simp [dd, this.fderiv, e a, e b, gm, Finset.mul_sum, ← Finset.sum_add_distrib]
  exact Finset.sum_congr rfl fun i _ => Finset.sum_congr rfl fun k _ => by ring_nf

/-! ## Orthogonality -/

lemma polar_prod {E : Type} [NormedAddCommGroup E] [NormedSpace ℝ E] [CompleteSpace E] {f : Space → E} (hf : Integrable f)
    (v : P ∈ Van 1) (G : ℝ × ℝ → E) (e : ∀ r : ℝ, 0 < r → ∀ p, r ^ 2 • f (r • dir p) = rad ρ P r • G p) :
    ∫ x, f x = (ρ.q * ρ.R * Lam ρ P) • ∫ p, G p ∂μS := by
  rw [(polar hf).2, ← rad_int ρ v, ← integral_smul_const]
  --> ⊢ ∫ (r : ℝ) in Set.Ioi 0, r ^ 2 • ∫ (p : ℝ × ℝ), f (r • dir p) ∂μS = ∫ (x : ℝ) in Set.Ioi 0, rad ρ P x • ∫ (p : ℝ × ℝ), G p ∂μS
  exact setIntegral_congr_fun measurableSet_Ioi fun r h => by simp only [← integral_smul, e r h]

lemma RR_mean (l m : ℤ) : ∫ p, RR l m (dir p) ∂μS = if l = 0 ∧ m = 0 then 4 * (Real.pi : ℂ) else 0 := by
  induction l using level_ind with
  --> k : l < 0
  | neg l k => simp [RR_neg k, k.ne]
  --> ⊢ ∫ (p : ℝ × ℝ), RR 0 m (dir p) ∂μS = if 0 = 0 ∧ m = 0 then 4 * ↑Real.pi else 0
  | zero => simp [RR_zero, mass_S]
  | succ l k n _ =>
    --> k : 0 ≤ l;  n : ↑l + 1 ≠ 0
    --> a✝ : ∫ (p : ℝ × ℝ), RR l m (dir p) ∂μS = if l = 0 ∧ m = 0 then 4 * ↑Real.pi else 0
    --> ⊢ ∫ (p : ℝ × ℝ), RR (l + 1) m (dir p) ∂μS = if l + 1 = 0 ∧ m = 0 then 4 * ↑Real.pi else 0
    rw [if_neg (by omega)]
    --> ⊢ ∫ (p : ℝ × ℝ), RR (l + 1) m (dir p) ∂μS = 0
    let ρ : Ra := ⟨2, 1, le_rfl, one_pos⟩
    have v : ((1 - X) ^ 2 : ℝ[X]) ∈ Van 2 := ⟨1, mul_one _⟩
    have i (a l m) := (mode_bd ρ (Van.th ρ v a) 1 l m).succ.int
    --> i : ∀ (a : ℝ) (l m : ℤ), Integrable (mode ρ 1 ((Th ρ a) ((1 - X) ^ 2)) l m) volume
    have J (a : ℝ) (l m) : ∫ x, mode ρ 1 (Th ρ a ((1 - X) ^ 2)) l m x = (a - 2) / 30 * ∫ p, RR l m (dir p) ∂μS := by
      rw [polar_prod ρ (i a l m) (Van.rm ρ (Van.th ρ v a)) (fun p => RR l m (dir p)) fun r h p => by
        --> r : ℝ;  h : 0 < r;  p : ℝ × ℝ
        --> ⊢ r ^ 2 • mode ρ 1 ((Th ρ a) ((1 - X) ^ 2)) l m (r • dir p) = rad ρ ((Rm ρ) ((Th ρ a) ((1 - X) ^ 2))) r • RR l m (dir p)
        simp only [mode, YY_dir l m h, norm_ray h, rad_mul ρ (Van.th ρ v a) h.le, smul_smul]; congr 1; /-> ⊢ r ^ 2 * (rad ρ ((Th ρ a) ((1 - X) ^ 2)) r / r ^ 1) = r * rad ρ ((Th ρ a) ((1 - X) ^ 2)) r -/ field_simp]
      --> ⊢ (↑ρ.q * ρ.R * (Lam ρ) ((Rm ρ) ((Th ρ a) ((1 - X) ^ 2)))) • ∫ (p : ℝ × ℝ), RR l m (dir p) ∂μS = …
      have : Rm ρ (Th ρ a ((1 - X) ^ 2)) = monomial 2 a + monomial 3 (-2 * a - 1) + monomial 4 (a + 1) :=
        Polynomial.funext fun x => by simp [Rm_apply, Th_apply, ρ, derivative_pow]; /-> x : ℝ  ⊢ x ^ 2 * (-(2⁻¹ * (x * (2 * (1 - x)))) + a * (1 - x) ^ 2) = a * x ^ 2 + (-(2 * a * x ^ 3) - x ^ 3) + (a * x ^ 4 + x ^ 4) -/ ring
      rw [this, map_add, map_add, Lam_mono, Lam_mono, Lam_mono, Complex.real_smul]; congr 1; simp [ρ]; /-> ⊢ 2 * ((2 + 2)⁻¹ * ↑a + (3 + 2)⁻¹ * (-(2 * ↑a) - 1) + (4 + 2)⁻¹ * (↑a + 1)) = (↑a - 2) / 30 -/ ring
    have Z (m : ℤ) (a) : ∑ i ∈ range 3, co i (ee a) / (2 * l + 1) * (kap i l m * ((-l - 2) / 30 * ∫ p, RR (l + 1) (m + i - 1) (dir p) ∂μS)
        + (l + 1 - 2) / 30 * ∫ p, RR (l - 1) (m + i - 1) (dir p) ∂μS) = 0 := by
      have r := mode_reg ρ v 0 l m
      --> r : Reg 1 0 (mode ρ 0 ((1 - X) ^ 2) l m)
      rw [← Reg.int_dd ⟨r.b.succ, r.diff, fun w => (r.d w).b.succ⟩ a, int_congr fun x hx => (mode_D ρ v hx 0 l m).2 _]
      --> ⊢ … = ∫ (x : Space), gm ρ (ee a) (0 + 1) ((Th ρ (-↑l - ↑0)) ((1 - X) ^ 2)) ((Th ρ (↑l + 1 - ↑0)) ((1 - X) ^ 2)) l m x
      simp only [gm]
      --> ⊢ … = ∫ (x : Space), ∑ i ∈ range 3, (co i) (ee a) / (2 * ↑l + 1) * (↑(kap i ↑l ↑m) * mode ρ (0 + 1) ((Th ρ (-↑l - ↑0)) ((1 - X) ^ 2)) (l + 1) (m + ↑i - 1) x + mode ρ (0 + 1) … (l - 1) (m + ↑i - 1) x)
      rw [integral_finsetSum _ fun _ _ => (((i _ _ _).const_mul _).fun_add (i _ _ _)).const_mul _]
      --> ⊢ … = ∑ i ∈ range 3, ∫ (a_1 : Space), (co i) (ee a) / (2 * ↑l + 1) * (↑(kap i ↑l ↑m) * mode ρ 1 ((Th ρ (-↑l - ↑0)) ((1 - X) ^ 2)) (l + 1) (m + ↑i - 1) a_1 + mode ρ 1 … (l - 1) (m + ↑i - 1) a_1)
      refine Finset.sum_congr rfl fun _ _ => ?_
      --> x✝¹ : ℕ;  x✝ : x✝¹ ∈ range 3
      --> ⊢ (co x✝¹) (ee a) / (2 * ↑l + 1) * (↑(kap x✝¹ ↑l ↑m) * ((-↑l - 2) / 30 * ∫ (p : ℝ × ℝ), RR (l + 1) (m + ↑x✝¹ - 1) (dir p) ∂μS) + (↑l + 1 - 2) / 30 * ∫ (p : ℝ × ℝ), RR (l - 1) (m + ↑x✝¹ - 1) (dir p) ∂μS) = ∫ (a_1 : Space), (co x✝¹) (ee a) / (2 * ↑l + 1) * (↑(kap x✝¹ ↑l ↑m) * mode ρ 1 ((Th ρ (-↑l - ↑0)) ((1 - X) ^ 2)) (l + 1) (m + ↑x✝¹ - 1) a_1 + mode ρ 1 … (l - 1) (m + ↑x✝¹ - 1) a_1)
      rw [integral_const_mul, integral_add ((i _ _ _).const_mul _) (i _ _ _), integral_const_mul, J, J]; /-> ⊢ … = (co x✝¹) (ee a) / (2 * ↑l + 1) * (↑(kap x✝¹ ↑l ↑m) * ((↑(-↑l - ↑0) - 2) / 30 * ∫ (p : ℝ × ℝ), RR (l + 1) (m + ↑x✝¹ - 1) (dir p) ∂μS) + (↑(↑l + 1 - ↑0) - 2) / 30 * ∫ (p : ℝ × ℝ), RR (l - 1) (m + ↑x✝¹ - 1) (dir p) ∂μS) -/ simp
    have a := Z m 2; have b := Z (m + 1) 0; have c := Z (m + 1) 1; have d := Z (m - 1) 0; have e := Z (m - 1) 1
    --> a : ∑ i ∈ range 3, (co i) (ee 2) / (2 * ↑l + 1) * (↑(kap i ↑l ↑m) * ((-↑l - 2) / 30 * ∫ (p : ℝ × ℝ), RR (l + 1) (m + ↑i - 1) (dir p) ∂μS) + (↑l + 1 - 2) / 30 * ∫ (p : ℝ × ℝ), RR (l - 1) (m + ↑i - 1) (dir p) ∂μS) = 0
    --> b : ∑ i ∈ range 3, (co i) (ee 0) / (2 * ↑l + 1) * (↑(kap i ↑l ↑(m + 1)) * ((-↑l - 2) / 30 * ∫ (p : ℝ × ℝ), RR (l + 1) (m + 1 + ↑i - 1) (dir p) ∂μS) + (↑l + 1 - 2) / 30 * ∫ (p : ℝ × ℝ), RR (l - 1) (m + 1 + ↑i - 1) (dir p) ∂μS) = 0
    --> c : ∑ i ∈ range 3, (co i) (ee 1) / (2 * ↑l + 1) * (↑(kap i ↑l ↑(m + 1)) * ((-↑l - 2) / 30 * ∫ (p : ℝ × ℝ), RR (l + 1) (m + 1 + ↑i - 1) (dir p) ∂μS) + (↑l + 1 - 2) / 30 * ∫ (p : ℝ × ℝ), RR (l - 1) (m + 1 + ↑i - 1) (dir p) ∂μS) = 0
    --> d : ∑ i ∈ range 3, (co i) (ee 0) / (2 * ↑l + 1) * (↑(kap i ↑l ↑(m - 1)) * ((-↑l - 2) / 30 * ∫ (p : ℝ × ℝ), RR (l + 1) (m - 1 + ↑i - 1) (dir p) ∂μS) + (↑l + 1 - 2) / 30 * ∫ (p : ℝ × ℝ), RR (l - 1) (m - 1 + ↑i - 1) (dir p) ∂μS) = 0
    --> e : ∑ i ∈ range 3, (co i) (ee 1) / (2 * ↑l + 1) * (↑(kap i ↑l ↑(m - 1)) * ((-↑l - 2) / 30 * ∫ (p : ℝ × ℝ), RR (l + 1) (m - 1 + ↑i - 1) (dir p) ∂μS) + (↑l + 1 - 2) / 30 * ∫ (p : ℝ × ℝ), RR (l - 1) (m - 1 + ↑i - 1) (dir p) ∂μS) = 0
    simp only [sum_range_succ, Finset.sum_range_zero] at a b c d e
    simp [co_apply, cf, two_sub, kap, -mul_eq_zero] at a b c d e
    --> a : (2 * ↑l + 1)⁻¹ * ((↑l + 1 - ↑m) * (↑l + 1 + ↑m) * ((-↑l - 2) / 30 * ∫ (p : ℝ × ℝ), RR (l + 1) m (dir p) ∂μS) + (↑l + 1 - 2) / 30 * ∫ (p : ℝ × ℝ), RR (l - 1) m (dir p) ∂μS) = 0
    --> b : 2⁻¹ / (2 * ↑l + 1) * (-((↑l - (↑m + 1) + 1) * (↑l - (↑m + 1) + 2) * ((-↑l - 2) / 30 * ∫ (p : ℝ × ℝ), RR (l + 1) m (dir p) ∂μS)) + (↑l + 1 - 2) / 30 * ∫ (p : ℝ × ℝ), RR (l - 1) m (dir p) ∂μS) + -1 / 2 / (2 * ↑l + 1) * (-((↑l + (↑m + 1) + 1) * (↑l + (↑m + 1) + 2) * ((-↑l - 2) / 30 * ∫ (p : ℝ × ℝ), RR (l + 1) (m + 1 + 1) (dir p) ∂μS)) + (↑l + 1 - 2) / 30 * ∫ (p : ℝ × ℝ), RR (l - 1) (m + 1 + 1) (dir p) ∂μS) = 0
    --> c : I / 2 / (2 * ↑l + 1) * (-((↑l - (↑m + 1) + 1) * (↑l - (↑m + 1) + 2) * ((-↑l - 2) / 30 * ∫ (p : ℝ × ℝ), RR (l + 1) m (dir p) ∂μS)) + (↑l + 1 - 2) / 30 * ∫ (p : ℝ × ℝ), RR (l - 1) m (dir p) ∂μS) + I / 2 / (2 * ↑l + 1) * (-((↑l + (↑m + 1) + 1) * (↑l + (↑m + 1) + 2) * ((-↑l - 2) / 30 * ∫ (p : ℝ × ℝ), RR (l + 1) (m + 1 + 1) (dir p) ∂μS)) + (↑l + 1 - 2) / 30 * ∫ (p : ℝ × ℝ), RR (l - 1) (m + 1 + 1) (dir p) ∂μS) = 0
    --> d : 2⁻¹ / (2 * ↑l + 1) * (-((↑l - (↑m - 1) + 1) * (↑l - (↑m - 1) + 2) * ((-↑l - 2) / 30 * ∫ (p : ℝ × ℝ), RR (l + 1) (m - 1 - 1) (dir p) ∂μS)) + (↑l + 1 - 2) / 30 * ∫ (p : ℝ × ℝ), RR (l - 1) (m - 1 - 1) (dir p) ∂μS) + -1 / 2 / (2 * ↑l + 1) * (-((↑l + (↑m - 1) + 1) * (↑l + (↑m - 1) + 2) * ((-↑l - 2) / 30 * ∫ (p : ℝ × ℝ), RR (l + 1) m (dir p) ∂μS)) + (↑l + 1 - 2) / 30 * ∫ (p : ℝ × ℝ), RR (l - 1) m (dir p) ∂μS) = 0
    --> e : I / 2 / (2 * ↑l + 1) * (-((↑l - (↑m - 1) + 1) * (↑l - (↑m - 1) + 2) * ((-↑l - 2) / 30 * ∫ (p : ℝ × ℝ), RR (l + 1) (m - 1 - 1) (dir p) ∂μS)) + (↑l + 1 - 2) / 30 * ∫ (p : ℝ × ℝ), RR (l - 1) (m - 1 - 1) (dir p) ∂μS) + I / 2 / (2 * ↑l + 1) * (-((↑l + (↑m - 1) + 1) * (↑l + (↑m - 1) + 2) * ((-↑l - 2) / 30 * ∫ (p : ℝ × ℝ), RR (l + 1) m (dir p) ∂μS)) + (↑l + 1 - 2) / 30 * ∫ (p : ℝ × ℝ), RR (l - 1) m (dir p) ∂μS) = 0
    have o := odd_ne l
    --> o : 2 * ↑l + 1 ≠ 0
    refine mul_left_cancel₀ (mul_ne_zero (mul_ne_zero n (div_ne_zero o o)) (show (l + 2 : ℂ) ≠ 0 by norm_cast; omega)) ?_
    --> ⊢ (↑l + 1) * ((2 * ↑l + 1) / (2 * ↑l + 1)) * (↑l + 2) * … = (↑l + 1) * ((2 * ↑l + 1) / (2 * ↑l + 1)) * (↑l + 2) * 0
    linear_combination (norm := skip) -30 * (a - (b - I * c) / 2 + (d + I * e) / 2)
    ring_nf; simp only [Complex.I_sq]; ring

def ifac (n : ℤ) : ℝ := if n < 0 then 0 else (n.toNat.factorial : ℝ)⁻¹

lemma ifac_pred (n : ℤ) : ifac (n - 1) = n * ifac n := by
  induction n using level_ind with
  --> l : ℤ;  k : l < 0  ⊢ ifac (l - 1) = ↑l * ifac l
  | neg l k => simp [ifac, k]; /-> ⊢ 1 ≤ l → (l.toNat - 1).factorial = 0 -/ omega
  --> ⊢ ifac (0 - 1) = ↑0 * ifac 0
  | zero => simp [ifac]
  | succ l k _ _ =>
    --> l : ℤ;  k : 0 ≤ l;  a✝¹ : ↑l + 1 ≠ 0;  a✝ : ifac (l - 1) = ↑l * ifac l
    --> ⊢ ifac (l + 1 - 1) = ↑(l + 1) * ifac (l + 1)
    lift l to ℕ using k
    --> l : ℕ;  a✝¹ : ↑↑l + 1 ≠ 0;  a✝ : ifac (↑l - 1) = ↑↑l * ifac ↑l
    --> ⊢ ifac (↑l + 1 - 1) = ↑(↑l + 1) * ifac (↑l + 1)
    simp [ifac, show ¬(l : ℤ) + 1 < 0 by omega, show ¬(l : ℤ) < 0 by omega, Nat.factorial_succ]; /-> ⊢ (↑l.factorial)⁻¹ = (↑l + 1) * ((↑l.factorial)⁻¹ * (↑l + 1)⁻¹) -/ field_simp

lemma RR_orth (l m k n : ℤ) : ∫ p, conj (RR l m (dir p)) * RR k n (dir p) ∂μS =
    if k = l ∧ n = m then 4 * (Real.pi : ℂ) * ifac (l + m) * ifac (l - m) / (2 * l + 1) else 0 := by
  induction l using level_ind generalizing m k n with
  --> h : l < 0
  | neg l h => rcases (by omega : l + m < 0 ∨ l - m < 0) with e | e <;> simp [RR_neg h, ifac, e, -sub_neg]
  | zero =>
    --> ⊢ ∫ (p : ℝ × ℝ), (starRingEnd ℂ) (RR 0 m (dir p)) * RR k n (dir p) ∂μS = if k = 0 ∧ n = m then 4 * ↑Real.pi * ↑(ifac (0 + m)) * ↑(ifac (0 - m)) / (2 * ↑0 + 1) else 0
    rcases lt_trichotomy m 0 with e | e | e
    --> e : m < 0
    · simp [RR_zero, ifac, e, e.ne]
    --> e : m = 0
    · simp [RR_zero, ifac, e, RR_mean]
    --> e : 0 < m
    · simp [RR_zero, ifac, e, e.ne']
  | succ l h o ih =>
    --> h : 0 ≤ l;  o : ↑l + 1 ≠ 0
    --> ih : ∀ (m k n : ℤ), ∫ (p : ℝ × ℝ), (starRingEnd ℂ) (RR l m (dir p)) * RR k n (dir p) ∂μS = if k = l ∧ n = m then 4 * ↑Real.pi * ↑(ifac (l + m)) * ↑(ifac (l - m)) / (2 * ↑l + 1) else 0
    --> ⊢ ∫ (p : ℝ × ℝ), (starRingEnd ℂ) (RR (l + 1) m (dir p)) * RR k n (dir p) ∂μS = if k = l + 1 ∧ n = m then 4 * ↑Real.pi * ↑(ifac (l + 1 + m)) * ↑(ifac (l + 1 - m)) / (2 * ↑(l + 1) + 1) else 0
    refine mul_left_cancel₀ (mul_ne_zero o (odd_ne k)) ?_
    --> ⊢ (↑l + 1) * (2 * ↑k + 1) * … = (↑l + 1) * (2 * ↑k + 1) * …
    have e (x : Space) (hx : ‖x‖ = 1) : (l + 1) * (2 * k + 1) * (conj (RR (l + 1) m x) * RR k n x) =
        1 / 2 * (conj (RR l (m - 1) x) * RR (k - 1) (n - 1) x) + kap 0 k n / 2 * (conj (RR l (m - 1) x) * RR (k + 1) (n - 1) x)
        + conj (RR l m x) * RR (k - 1) n x + kap 1 k n * (conj (RR l m x) * RR (k + 1) n x)
        + 1 / 2 * (conj (RR l (m + 1) x) * RR (k - 1) (n + 1) x) + kap 2 k n / 2 * (conj (RR l (m + 1) x) * RR (k + 1) (n + 1) x) := by
      obtain ⟨a, b, c⟩ := RR_mul k n x
      --> a : (2 * ↑k + 1) * (-2 * (co 2) x) * RR k n x = ↑‖x‖ ^ 2 * RR (k - 1) (n - 1) x + ↑(kap 0 ↑k ↑n) * RR (k + 1) (n - 1) x
      --> b : (2 * ↑k + 1) * (co 1) x * RR k n x = ↑‖x‖ ^ 2 * RR (k - 1) n x + ↑(kap 1 ↑k ↑n) * RR (k + 1) n x
      --> c : (2 * ↑k + 1) * (-2 * (co 0) x) * RR k n x = ↑‖x‖ ^ 2 * RR (k - 1) (n + 1) x + ↑(kap 2 ↑k ↑n) * RR (k + 1) (n + 1) x
      have d := congrArg conj (RR_E (l + 1) m x)
      --> d : (starRingEnd ℂ) (↑(l + 1) * RR (l + 1) m x) = (starRingEnd ℂ) ((co 0) x * RR (l + 1 - 1) (m - 1) x + (co 1) x * RR (l + 1 - 1) m x + (co 2) x * RR (l + 1 - 1) (m + 1) x)
      simp [hx, co_apply, cf, map_ofNat] at a b c d
      --> a : -((2 * ↑k + 1) * (2 * ((I * ↑(x.ofLp 1) - ↑(x.ofLp 0)) / 2)) * RR k n x) = RR (k - 1) (n - 1) x + …
      --> b : (2 * ↑k + 1) * ↑(x.ofLp 2) * RR k n x = RR (k - 1) n x + ↑(kap 1 ↑k ↑n) * RR (k + 1) n x
      --> c : -((2 * ↑k + 1) * (2 * ((↑(x.ofLp 0) + I * ↑(x.ofLp 1)) / 2)) * RR k n x) = RR (k - 1) (n + 1) x + …
      --> d : (↑l + 1) * (starRingEnd ℂ) (RR (l + 1) m x) = (↑(x.ofLp 0) + -(I * ↑(x.ofLp 1))) / 2 * (starRingEnd ℂ) (RR l (m - 1) x) + ↑(x.ofLp 2) * (starRingEnd ℂ) (RR l m x) + (-(I * ↑(x.ofLp 1)) - ↑(x.ofLp 0)) / 2 * (starRingEnd ℂ) (RR l (m + 1) x)
      linear_combination (2 * k + 1) * RR k n x * d + conj (RR l (m - 1) x) / 2 * a + conj (RR l m x) * b + conj (RR l (m + 1) x) / 2 * c
    rw [← integral_const_mul]
    --> ⊢ ∫ (a : ℝ × ℝ), (↑l + 1) * (2 * ↑k + 1) * ((starRingEnd ℂ) (RR (l + 1) m (dir a)) * RR k n (dir a)) ∂μS = …
    simp only [e _ (norm_dir _)]
    iterate 5 rw [integral_add (cs_S.int (by fun_prop)) (cs_S.int (by fun_prop))]
    simp only [integral_const_mul, ih]
    by_cases nm : n = m
    swap; /-> nm : ¬n = m  ⊢ (long) -/ simp [nm]
    --> nm : n = m  ⊢ (long)
    have f (a : ℤ) : ifac a = (a + 1) * ifac (a + 1) := by simpa using ifac_pred (a + 1)
    have o1 := odd_ne l; have o2 := odd_ne (l + 1)
    --> o1 : 2 * ↑l + 1 ≠ 0;  o2 : 2 * ↑(l + 1) + 1 ≠ 0  ⊢ (long)
    rw [show l + (m - 1) = l + m - 1 by ring, show l - (m + 1) = l - m - 1 by ring, show l - (m - 1) = l - m + 1 by ring,
      show l + 1 + m = l + m + 1 by ring, show l + 1 - m = l - m + 1 by ring, ← add_assoc l m, ifac_pred, ifac_pred, f (l + m), f (l - m)]
    rcases (by omega : k = l + 1 ∨ k = l - 1 ∨ (k - 1 ≠ l ∧ k + 1 ≠ l ∧ k ≠ l + 1)) with rfl | rfl | z
    · simp [nm, show l + 1 + 1 ≠ l by omega] at o2 ⊢; rw [mul_assoc (l + 1 : ℂ), mul_div_cancel₀ _ o2]; field_simp; /-> o2 : ¬2 * (↑l + 1) + 1 = 0  ⊢ ↑(ifac (l + m + 1)) * ↑(ifac (l - m + 1)) * ((↑l + ↑m + 1) * (↑l + ↑m + 2 * (↑l - ↑m + 1)) + (↑l - ↑m) * (↑l - ↑m + 1)) = 2 * ↑(ifac (l + m + 1)) * ↑(ifac (l - m + 1)) * (2 * ↑l + 1) * (↑l + 1) -/ ring
    · simp [nm, show l - 1 - 1 ≠ l by omega, show l - 1 ≠ l + 1 by omega, kap]; ring
    --> z : k - 1 ≠ l ∧ k + 1 ≠ l ∧ k ≠ l + 1  ⊢ (long)
    · simp [z]

/-! ## Spin: the component is fixed by `m` modulo 4 -/

def sp (m : ℤ) : V := fun s => if (s : ℕ) = m % 4 then 1 else 0

def Cc (g : Par) (s i k : ℕ) : ℝ :=
  let e : ℝ := if s = 0 ∨ s = 3 then 1 else -1
  if i + k = 2 then (if i = 1 then g.g1 - 2 * e * g.g2 else -(g.g1 + e * g.g2) / 2)
  else if i = k then -√3 * (g.g2 + (if i + s / 2 * 2 = 2 then g.g3 else -g.g3)) / 2
  else if i + k + s % 2 * 2 = 3 then e * √3 * g.g3 else 0

set_option maxHeartbeats 4000000 in
lemma spin_coef (g) (m : ℤ) {i k : ℕ} (hi : i < 3) (hk : k < 3) :
    ∑ a, ∑ b, (co i (ee b) * co k (ee a)) • (Mm g a b).mulVec (sp m) = (Cc g (m % 4).toNat i k : ℂ) • sp (m + i + k - 2) := by
  obtain ⟨s, hs⟩ : ∃ s : Fin 4, m % 4 = (s : ℕ) := ⟨⟨(m % 4).toNat, by omega⟩, by simp; /-> ⊢ 0 ≤ m % 4 -/ omega⟩
  have a : sp m = Pi.single s 1 := by ext t; /-> t : Fin 4  ⊢ sp m t = Pi.single s 1 t -/ simp [sp, hs, Pi.single_apply, Fin.ext_iff]
  have b : sp (m + i + k - 2) = sp ((s : ℕ) + i + k - 2) := by unfold sp; /-> ⊢ (fun s => if ↑↑s = (m + ↑i + ↑k - 2) % 4 then 1 else 0) = fun s_1 => if ↑↑s_1 = (↑↑s + ↑i + ↑k - 2) % 4 then 1 else 0 -/ rw [show (m + i + k - 2) % 4 = (((s : ℕ) : ℤ) + i + k - 2) % 4 by omega]
  have e : ((√3 : ℝ) : ℂ) = s3 := rfl
  have c0 (i) : co i (ee 0) = if i = 0 then 1 / 2 else if i = 1 then 0 else -1 / 2 := by simp [co_apply, cf]
  have c1 (i) : co i (ee 1) = if i = 0 then I / 2 else if i = 1 then 0 else I / 2 := by simp [co_apply, cf]
  have c2 (i) : co i (ee 2) = if i = 0 then 0 else if i = 1 then 1 else 0 := by simp [co_apply, cf]
  rw [a, b, hs]; ext t
  --> t : Fin 4
  --> ⊢ (∑ a, ∑ b, ((co i) (ee b) * (co k) (ee a)) • (Mm g a b).mulVec (Pi.single s 1)) t = (↑(Cc g (↑↑s).toNat i k) • sp (↑↑s + ↑i + ↑k - 2)) t
  simp only [Fin.sum_univ_three, c0, c1, c2, Mm, Matrix.cons_val, Matrix.mulVec_single_one, Pi.add_apply, Pi.smul_apply, Matrix.col_apply]
  clear a b hs c0 c1 c2
  fin_cases s <;> fin_cases t <;> simp only [Fin.reduceFinMk, Matrix.of_apply, Matrix.cons_val, smul_zero, add_zero, zero_add] <;>
    interval_cases i <;> interval_cases k <;> simp [sp, Cc, e] <;> cring

def vm (P : ℝ[X]) (l m : ℤ) (x : Space) : V := mode ρ 0 P l m x • sp m

lemma Reg.spin {n p} {f : Space → ℂ} (h : Reg n p f) (w : V) : Reg n p fun x => f x • w := h.clm ((ContinuousLinearMap.id ℝ ℂ).smulRight w)
lemma dd_spin {f : Space → ℂ} (h : DifferentiableAt ℝ f x) (w : V) (v) : dd v (fun x => f x • w) x = dd v f x • w :=
  dd_clm h ((ContinuousLinearMap.id ℝ ℂ).smulRight w) v

lemma vm_eq (P l m x) : vm ρ P l m x = rad ρ P ‖x‖ • YY l m x • sp m := by rw [vm, mode, smul_assoc]; /-> ⊢ (rad ρ P ‖x‖ / ‖x‖ ^ 0) • YY l m x • sp m = rad ρ P ‖x‖ • YY l m x • sp m -/ simp

def ang (t : ℕ) (l m : ℝ) (i k : ℕ) : ℝ :=
  -(if t = 0 then kap i l m * kap k (l + 1) (m + i - 1) / (2 * l + 3)
    else if t = 1 then kap i l m / (2 * l + 3) + kap k (l - 1) (m + i - 1) / (2 * l - 1) else 1 / (2 * l - 1)) / (2 * l + 1) / 2
def sa (t : ℕ) (l : ℝ) : ℝ := if t = 0 then -l - 2 else if t = 1 then l + 1 else l - 1
def sb (t : ℕ) (l : ℝ) : ℝ := if t = 2 then l + 1 else -l

lemma vm_D (h : P ∈ Van 2) (l m : ℤ) (v) : ∀ x ≠ 0, dd v (vm ρ P l m) x = gm ρ v 1 (Th ρ (-l) P) (Th ρ (l + 1) P) l m x • sp m :=
  fun x hx => (dd_spin (mode_D ρ h hx 0 l m).1 _ v).trans (by simp [(mode_D ρ h hx 0 l m).2])

lemma lut_vm (g) (h : P ∈ Van 3) (hx : x ≠ 0) (l m : ℤ) : (-‖x‖ ^ 2 / 2) • lut g (vm ρ P l m) x =
    ∑ i ∈ range 3, ∑ k ∈ range 3, ∑ t ∈ range 3,
      (Cc g (m % 4).toNat i k * ang t l m i k) • vm ρ (Th ρ (sa t l) (Th ρ (sb t l) P)) (l + 2 - 2 * t) (m + i + k - 2) x := by
  have v := Van.th ρ h
  --> v : ∀ (a : ℝ), (Th ρ a) P ∈ Van 2
  have n : (‖x‖ : ℂ) ≠ 0 := by simpa
  have sw (F : Fin 3 → Fin 3 → ℕ → ℕ → V) : ∑ a, ∑ b, ∑ i ∈ range 3, ∑ k ∈ range 3, F a b i k = ∑ i ∈ range 3, ∑ k ∈ range 3, ∑ a, ∑ b, F a b i k := by
    simp only [Fin.sum_univ_three, Finset.sum_add_distrib]
  simp only [lut, dd_congr (vm_D ρ (Van.pred h) l m _) _ x hx,
    dd_spin ((gm_reg ρ (mode_reg ρ (v _) 1) (mode_reg ρ (v _) 1) _ l m).diff x hx), gm_D ρ (v _) (v _) hx, ML_apply, Matrix.mulVec_smul]
  simp only [Finset.sum_smul]
  rw [sw, Finset.smul_sum]; refine Finset.sum_congr rfl fun i hi => ?_
  --> i : ℕ;  hi : i ∈ range 3  ⊢ (long)
  rw [Finset.smul_sum]; refine Finset.sum_congr rfl fun k hk => ?_
  --> k : ℕ;  hk : k ∈ range 3  ⊢ (long)
  simp only [mul_comm (co i _ * co k _), mul_smul _ (co i _ * co k _), ← Finset.smul_sum]
  rw [spin_coef g m (Finset.mem_range.1 hi) (Finset.mem_range.1 hk), show Th ρ (-l) (Th ρ (l + 1) P) = Th ρ (l + 1) (Th ρ (-l) P) by
    rw [Th_Th, Th_Th ρ (l + 1), mul_comm, add_comm (-(l : ℝ))]]
  simp only [vm, ← smul_assoc, ← Finset.sum_smul]; congr 1
  simp [sum_range_succ, ang, sa, sb, mode, show l + 2 - 4 = l - 2 by ring, div_eq_mul_inv _ (2 * (l : ℂ) + _), div_eq_mul_inv _ (2 * (l : ℂ) - _)]
  generalize (2 * (l : ℂ) + 1)⁻¹ = a; generalize (2 * (l : ℂ) + 3)⁻¹ = b; generalize (2 * (l : ℂ) - 1)⁻¹ = c
  --> a b c : ℂ  ⊢ (long)
  field_simp; ring

lemma tan_vm (h : P ∈ Van 2) (l m : ℤ) : ∃ G w, Tan (vm ρ P l m) (vm ρ ((l * (l + 1) : ℝ) • P) l m) G w := by
  have v (c : ℝ) := Submodule.smul_mem _ c h
  --> v : ∀ (c : ℝ), c • P ∈ Van 2
  have r (w) := gm_reg ρ (mode_reg ρ (v (-l)) 1) (mode_reg ρ (v (l + 1)) 1) w l m
  --> r : ∀ (w : Space), Reg 1 1 (gm ρ w 1 (-↑l • P) ((↑l + 1) • P) l m)
  have o := odd_ne l
  --> o : 2 * ↑l + 1 ≠ 0
  refine ⟨fun a x => gm ρ (ee a) 1 ((-l : ℝ) • P) ((l + 1 : ℝ) • P) l m x • sp m, fun x => mode ρ 2 (Th ρ 0 P) l m x • sp m,
    (mode_reg ρ h 0 l m).spin _, fun a => (r _).spin _, fun x hx => ?_, fun x hx a => ?_, fun x hx => ?_⟩ <;> have n : (‖x‖ : ℂ) ≠ 0 := by simpa
  --> x : Space;  hx : x ≠ 0;  n : ↑‖x‖ ≠ 0
  --> ⊢ ∑ a, x.ofLp a • gm ρ (ee a) 1 (-↑l • P) ((↑l + 1) • P) l m x • sp m = 0
  · simp only [← smul_assoc, ← Finset.sum_smul]; refine smul_eq_zero_of_left ?_ _
    --> ⊢ ∑ i, x.ofLp i • gm ρ (ee i) 1 (-↑l • P) ((↑l + 1) • P) l m x = 0
    have : ∀ A B, ∑ a, x a • gm ρ (ee a) 1 A B l m x = gm ρ x 1 A B l m x := by
      intros; simp [gm, sum_range_succ, Fin.sum_univ_three, co_apply, cf]; ring
    rw [this, gm_eq ρ hx]; simp only [mul_comm _ (co _ x), ← RR_E]
    --> ⊢ (↑(rad ρ (-↑l • P) ‖x‖) * ↑(inner ℝ x x) / ↑‖x‖ * RR l m x + (↑(rad ρ ((↑l + 1) • P) ‖x‖) - ↑(rad ρ (-↑l • P) ‖x‖)) / (2 * ↑l + 1) * ↑‖x‖ * (↑l * RR l m x)) / ↑‖x‖ ^ 1 / ↑‖x‖ ^ l = 0
    simp [rad, -div_eq_zero_iff]; generalize hy : (2 * l + 1 : ℂ) = y at o; field_simp; subst hy; /-> ⊢ ↑l * ↑(eval (sg ρ ‖x‖) P) * RR l m x * (-(2 * ↑l + 1) + (↑l + 1 + ↑l)) = (2 * ↑l + 1) * ↑‖x‖ ^ l * 0 -/ ring
  --> x : Space;  hx : x ≠ 0;  a : Fin 3;  n : ↑‖x‖ ≠ 0
  --> ⊢ dd (ee a) (vm ρ P l m) x = gm ρ (ee a) 1 (-↑l • P) ((↑l + 1) • P) l m x • sp m + x.ofLp a • mode ρ 2 ((Th ρ 0) P) l m x • sp m
  · rw [vm_D ρ h l m _ x hx, ← smul_assoc, ← add_smul]; congr 1
    --> ⊢ gm ρ (ee a) 1 ((Th ρ (-↑l)) P) ((Th ρ (↑l + 1)) P) l m x = … + x.ofLp a • mode ρ 2 ((Th ρ 0) P) l m x
    simp [gm_eq ρ hx, mode, YY, rad, Th_apply, EuclideanSpace.inner_single_right]; ring
  --> x : Space;  hx : x ≠ 0;  n : ↑‖x‖ ≠ 0
  --> ⊢ vm ρ ((↑l * (↑l + 1)) • P) l m x = -‖x‖ ^ 2 • ∑ a, dd (ee a) (fun x => gm ρ (ee a) 1 (-↑l • P) ((↑l + 1) • P) l m x • sp m) x
  · simp only [dd_spin ((r _).diff x hx), vm, ← smul_assoc, ← Finset.sum_smul, gm_D ρ (v _) (v _) hx]; congr 1
    have s (F : ℕ → ℕ → ℂ) : ∑ a, ∑ i ∈ range 3, ∑ k ∈ range 3, co i (ee a) * co k (ee a) * F i k = F 1 1 - (F 0 2 + F 2 0) / 2 := by
      simp [sum_range_succ, Fin.sum_univ_three, co_apply, cf]; ring_nf; simp only [Complex.I_sq]; /-> ⊢ F 0 0 * (1 / 4) + F 0 0 * -1 * (1 / 4) + F 0 2 * (-1 / 4) + F 0 2 * -1 * (1 / 4) + F 2 0 * (-1 / 4) + F 2 0 * -1 * (1 / 4) + F 2 2 * (1 / 4) + F 2 2 * -1 * (1 / 4) + F 1 1 = F 0 2 * (-1 / 2) + F 2 0 * (-1 / 2) + F 1 1 -/ ring
    have o1 : (2 * l + 3 : ℂ) ≠ 0 := by norm_cast; /-> ⊢ ¬2 * l + 3 = 0 -/ omega
    have o2 : (2 * l - 1 : ℂ) ≠ 0 := by norm_cast; /-> ⊢ ¬2 * l - 1 = 0 -/ omega
    rw [s]; simp [mode, rad, Th_apply, kap]
    generalize hy : (2 * l + 1 : ℂ) = y at o; generalize hz : (2 * l + 3 : ℂ) = z at o1; generalize hw : (2 * l - 1 : ℂ) = w at o2
    --> y : ℂ;  hy : 2 * ↑l + 1 = y;  o : y ≠ 0;  z : ℂ;  hz : 2 * ↑l + 3 = z;  o1 : z ≠ 0;  w : ℂ
    --> hw : 2 * ↑l - 1 = w;  o2 : w ≠ 0  ⊢ (long)
    generalize (ρ.q : ℂ)⁻¹ = u
    --> u : ℂ  ⊢ (long)
    field_simp; subst hy hz hw; /-> o : 2 * ↑l + 1 ≠ 0;  o1 : 2 * ↑l + 3 ≠ 0;  o2 : 2 * ↑l - 1 ≠ 0  ⊢ (long) -/ ring

/-! ## The trial function -/

def nr (h j : ℕ) : ℝ := √((4 * h + 1) * (j.factorial : ℝ) * ((4 * h - j).factorial : ℝ))
lemma nr_pos (h j) : 0 < nr h j := by unfold nr; /-> ⊢ 0 < √((4 * ↑h + 1) * ↑j.factorial * ↑(4 * h - j).factorial) -/ positivity

def um (P : ℝ[X]) (h j : ℕ) : Space → V := vm ρ (nr h j • P) (2 * h) (j - 2 * h)
def idx (H : ℕ) : Finset (Σ _ : ℕ, ℕ) := (range (H + 1)).sigma fun h => range (4 * h + 1)
def fld (H : ℕ) (f : ℕ → ℕ → ℝ[X]) (x : Space) : V := ∑ p ∈ idx H, um ρ (f p.1 p.2) p.1 p.2 x

lemma um_reg {n} (v : P ∈ Van (n + 1)) (h j) : Reg n 0 (um ρ P h j) := (mode_reg ρ (Submodule.smul_mem _ _ v) _ _ _).spin _

variable {f f' : ℕ → ℕ → ℝ[X]} (H : ℕ)

lemma fld_reg {n} (v : ∀ h j, f h j ∈ Van (n + 1)) : Reg n 0 (fld ρ H f) := Reg.sum _ fun _ => um_reg ρ (v _ _) _ _

def umL (h j : ℕ) (x : Space) : ℝ[X] →ₗ[ℝ] V := (leval (sg ρ ‖x‖)).smulRight (nr h j • YY (2 * h) (j - 2 * h) x • sp (j - 2 * h))
lemma um_eq (P h j x) : um ρ P h j x = umL ρ h j x P := by
  simp only [um, vm_eq, umL, rad, eval_smul, LinearMap.smulRight_apply, leval_apply, smul_smul, smul_eq_mul, mul_comm]

lemma hh_um (v : P ∈ Van 1) (w : Q ∈ Van 1) {h j : ℕ} (le : j ≤ 4 * h) (h' j' : ℕ) :
    hh (um ρ P h j) (um ρ Q h' j') = if h' = h ∧ j' = j then 4 * Real.pi * ρ.q * ρ.R * Lam ρ (P * Q) else 0 := by
  rw [hh, polar_prod ρ (int2 (um_reg ρ v h j).b (um_reg ρ w h' j').b) (Van.mul w P)
    (fun p => RCLike.re (nr h j * nr h' j' * (star (sp (j - 2 * h)) ⬝ᵥ sp (j' - 2 * h')) *
      (conj (RR (2 * h) (j - 2 * h) (dir p)) * RR (2 * h') (j' - 2 * h') (dir p)) : ℂ)) fun r hr p => by
    --> r : ℝ;  hr : 0 < r;  p : ℝ × ℝ
    --> ⊢ r ^ 2 • ((ip (um ρ P h j (r • dir p))) (um ρ Q h' j' (r • dir p)) / ‖r • dir p‖ ^ 2) = rad ρ (P * Q) r • RCLike.re (↑(nr h j) * ↑(nr h' j') * star (sp (↑j - 2 * ↑h)) ⬝ᵥ sp (↑j' - 2 * ↑h') * ((starRingEnd ℂ) (RR (2 * ↑h) (↑j - 2 * ↑h) (dir p)) * RR (2 * ↑h') (↑j' - 2 * ↑h') (dir p)))
    simp only [um, vm_eq, map_smul, YY_dir _ _ hr, norm_ray hr, _root_.smul_apply, ip_eq, star_smul, smul_dotProduct, dotProduct_smul]
    --> ⊢ r ^ 2 • (rad ρ (nr h' j' • Q) r • rad ρ (nr h j • P) r • (… • star (RR (2 * ↑h) (↑j - 2 * ↑h) (dir p)) • (star (sp (↑j - 2 * ↑h)) ⬝ᵥ sp (↑j' - 2 * ↑h'))).re / r ^ 2) = rad ρ (P * Q) r • RCLike.re (↑(nr h j) * ↑(nr h' j') * star (sp (↑j - 2 * ↑h)) ⬝ᵥ sp (↑j' - 2 * ↑h') * ((starRingEnd ℂ) (RR (2 * ↑h) (↑j - 2 * ↑h) (dir p)) * RR (2 * ↑h') (↑j' - 2 * ↑h') (dir p)))
    simp [rad]; field_simp; ring]
  --> ⊢ (↑ρ.q * ρ.R * (Lam ρ) (P * Q)) • ∫ (p : ℝ × ℝ), RCLike.re (↑(nr h j) * ↑(nr h' j') * star (sp (↑j - 2 * ↑h)) ⬝ᵥ sp (↑j' - 2 * ↑h') * ((starRingEnd ℂ) (RR (2 * ↑h) (↑j - 2 * ↑h) (dir p)) * RR (2 * ↑h') (↑j' - 2 * ↑h') (dir p))) ∂μS = …
  rw [integral_re (cs_S.int (by fun_prop)), integral_const_mul, RR_orth]
  --> ⊢ (↑ρ.q * ρ.R * (Lam ρ) (P * Q)) • RCLike.re (… * if 2 * ↑h' = 2 * ↑h ∧ ↑j' - 2 * ↑h' = ↑j - 2 * ↑h then 4 * ↑Real.pi * ↑(ifac (2 * ↑h + (↑j - 2 * ↑h))) * ↑(ifac (2 * ↑h - (↑j - 2 * ↑h))) / (2 * ↑(2 * ↑h) + 1) else 0) = …
  by_cases e : h' = h ∧ j' = j
  swap; rw [if_neg e, if_neg (by omega)]; /-> e : ¬(h' = h ∧ j' = j)  ⊢ (↑ρ.q * ρ.R * (Lam ρ) (P * Q)) • RCLike.re (… * 0) = 0 -/ simp
  --> e : h' = h ∧ j' = j
  have s (m) : star (sp m) ⬝ᵥ sp m = 1 := by
    rcases (by omega : m % 4 = 0 ∨ m % 4 = 1 ∨ m % 4 = 2 ∨ m % 4 = 3) with e | e | e | e <;> simp [sp, dotProduct, Fin.sum_univ_four, e]
  rw [if_pos e, if_pos (by omega), e.1, e.2, s, show 2 * (h : ℤ) + (j - 2 * h) = j by ring,
    show 2 * (h : ℤ) - (j - 2 * h) = (4 * h - j : ℕ) by omega, ← Complex.ofReal_mul, nr, Real.mul_self_sqrt (by positivity)]
  --> ⊢ (↑ρ.q * ρ.R * (Lam ρ) (P * Q)) • RCLike.re (↑((4 * ↑h + 1) * ↑j.factorial * ↑(4 * h - j).factorial) * 1 * (4 * ↑Real.pi * ↑(ifac ↑j) * ↑(ifac ↑(4 * h - j)) / (2 * ↑(2 * ↑h) + 1))) = …
  have i (n : ℕ) : ifac n = (n.factorial : ℝ)⁻¹ := by simp [ifac, show ¬(n : ℤ) < 0 by omega]
  have c {z : ℂ} (e : z = (4 * Real.pi : ℝ)) : RCLike.re z = 4 * Real.pi := by simp [e]
  rw [c, smul_eq_mul]; /-> ⊢ ↑ρ.q * ρ.R * (Lam ρ) (P * Q) * (4 * Real.pi) = 4 * Real.pi * ↑ρ.q * ρ.R * (Lam ρ) (P * Q) -/ ring
  --> ⊢ … * … = ↑(4 * Real.pi)
  simp only [i]; norm_cast; push_cast; field_simp; /-> ⊢ 4 * ↑h + 1 = ↑h * 2 ^ 2 + 1 -/ ring

lemma hh_fld (v : ∀ h j, f h j ∈ Van 1) (w : ∀ h j, f' h j ∈ Van 1) :
    hh (fld ρ H f) (fld ρ H f') = 4 * Real.pi * ρ.q * ρ.R * ∑ p ∈ idx H, Lam ρ (f p.1 p.2 * f' p.1 p.2) := by
  have : hh (fld ρ H f) (fld ρ H f') = ∑ p ∈ idx H, ∑ q ∈ idx H, hh (um ρ (f p.1 p.2) p.1 p.2) (um ρ (f' q.1 q.2) q.1 q.2) := by
    simp only [hh, ← Finset.sum_product']
    --> ⊢ ∫ (x : Space), (ip (fld ρ H f x)) (fld ρ H f' x) / ‖x‖ ^ 2 = ∑ x ∈ idx H ×ˢ idx H, ∫ (x_1 : Space), (ip (um ρ (f x.1.fst x.1.snd) x.1.fst x.1.snd x_1)) (um ρ (f' x.2.fst x.2.snd) x.2.fst x.2.snd x_1) / ‖x_1‖ ^ 2
    rw [← integral_finsetSum _ fun _ _ => int2 (um_reg ρ (v _ _) _ _).b (um_reg ρ (w _ _) _ _).b]
    --> ⊢ … = ∫ (a : Space), ∑ i ∈ idx H ×ˢ idx H, (ip (um ρ (f i.1.fst i.1.snd) i.1.fst i.1.snd a)) (um ρ (f' i.2.fst i.2.snd) i.2.fst i.2.snd a) / ‖a‖ ^ 2
    simp [fld, Finset.sum_product_right, Finset.sum_div]
  rw [this, Finset.mul_sum]
  --> ⊢ ∑ p ∈ idx H, ∑ q ∈ idx H, hh (um ρ (f p.fst p.snd) p.fst p.snd) (um ρ (f' q.fst q.snd) q.fst q.snd) = ∑ i ∈ idx H, 4 * Real.pi * ↑ρ.q * ρ.R * (Lam ρ) (f i.fst i.snd * f' i.fst i.snd)
  refine Finset.sum_congr rfl fun p hp => ?_
  --> p : (_ : ℕ) × ℕ;  hp : p ∈ idx H
  --> ⊢ … = 4 * Real.pi * ↑ρ.q * ρ.R * (Lam ρ) (f p.fst p.snd * f' p.fst p.snd)
  have le : p.2 ≤ 4 * p.1 := by simp [idx] at hp; /-> hp : p.fst ≤ H ∧ p.snd ≤ 4 * p.fst -/ omega
  simp only [hh_um ρ (v _ _) (w _ _) le]
  --> ⊢ (∑ x ∈ idx H, if x.fst = p.fst ∧ x.snd = p.snd then 4 * Real.pi * ↑ρ.q * ρ.R * (Lam ρ) (f p.fst p.snd * f' x.fst x.snd) else 0) = …
  rw [Finset.sum_eq_single_of_mem p hp fun q _ n => if_neg fun e => n (Sigma.ext e.1 (heq_of_eq e.2))]; /-> ⊢ (if p.fst = p.fst ∧ p.snd = p.snd then … else 0) = 4 * Real.pi * ↑ρ.q * ρ.R * (Lam ρ) (f p.fst p.snd * f' p.fst p.snd) -/ simp

lemma ell_fld {k} (hk : 0 < k) (v : ∀ h j, f h j ∈ Van 1) : ∃ c : ℝ, ell k (fld ρ H f) = ![(c : ℂ), 0, 0, 0] := by
  suffices ell k (fld ρ H f) ∈ Submodule.span ℝ {sp 0} by
    --> this : ell k (fld ρ H f) ∈ ℝ ∙ sp 0
    obtain ⟨c, e⟩ := Submodule.mem_span_singleton.1 this
    --> c : ℝ;  e : c • sp 0 = ell k (fld ρ H f)
    exact ⟨c, by rw [← e]; ext i; /-> i : Fin 4  ⊢ (c • sp 0) i = ![↑c, 0, 0, 0] i -/ fin_cases i <;> simp [sp]⟩
  have i (h j) := ((um_reg ρ (v h j) h j).b.wt hk).int
  --> i : ∀ (h j : ℕ), Integrable (fun x => wt k x • um ρ (f h j) h j x) volume
  simp only [ell, fld, Finset.smul_sum]
  --> ⊢ ∫ (x : Space), ∑ x_1 ∈ idx H, wt k x • um ρ (f x_1.fst x_1.snd) x_1.fst x_1.snd x ∈ ℝ ∙ sp 0
  rw [integral_finsetSum _ fun _ _ => i _ _]
  --> ⊢ ∑ i ∈ idx H, ∫ (a : Space), wt k a • um ρ (f i.fst i.snd) i.fst i.snd a ∈ ℝ ∙ sp 0
  refine sum_mem fun ⟨h, j⟩ _ => ?_
  --> x✝¹ : (_ : ℕ) × ℕ;  h j : ℕ;  x✝ : ⟨h, j⟩ ∈ idx H
  --> ⊢ ∫ (a : Space), wt k a • um ρ (f ⟨h, j⟩.fst ⟨h, j⟩.snd) ⟨h, j⟩.fst ⟨h, j⟩.snd a ∈ ℝ ∙ sp 0
  rw [(polar (i _ _)).2, setIntegral_congr_fun measurableSet_Ioi
    (g := fun r => (r ^ 2 * (Real.exp (-k * r) / r * rad ρ (nr h j • f h j) r)) • (∫ p, RR (2 * h) (j - 2 * h) (dir p) ∂μS) • sp (j - 2 * h))
    fun r (hr : 0 < r) => by simp only [um, vm_eq, wt, norm_ray hr, YY_dir _ _ hr, integral_smul, integral_smul_const, smul_smul],
    integral_smul_const, RR_mean]
  --> ⊢ (∫ (x : ℝ) in Set.Ioi 0, x ^ 2 * (Real.exp (-k * x) / x * rad ρ (nr h j • f h j) x) ∂volume) • (if 2 * ↑h = 0 ∧ ↑j - 2 * ↑h = 0 then 4 * ↑Real.pi else 0) • sp (↑j - 2 * ↑h) ∈ ℝ ∙ sp 0
  refine Submodule.smul_mem _ _ ?_
  --> ⊢ (if 2 * ↑h = 0 ∧ ↑j - 2 * ↑h = 0 then 4 * ↑Real.pi else 0) • sp (↑j - 2 * ↑h) ∈ ℝ ∙ sp 0
  split_ifs with e
  --> e : 2 * ↑h = 0 ∧ ↑j - 2 * ↑h = 0  ⊢ (4 * ↑Real.pi) • sp (↑j - 2 * ↑h) ∈ ℝ ∙ sp 0
  · exact Submodule.mem_span_singleton.2 ⟨4 * Real.pi, by rw [e.2]; ext; /-> x✝ : Fin 4  ⊢ ((4 * Real.pi) • sp 0) x✝ = ((4 * ↑Real.pi) • sp 0) x✝ -/ simp⟩
  --> e : ¬(2 * ↑h = 0 ∧ ↑j - 2 * ↑h = 0)  ⊢ 0 • sp (↑j - 2 * ↑h) ∈ ℝ ∙ sp 0
  · simp

def Tc (g : Par) (t h j d : ℕ) : ℝ := ∑ i ∈ range 3, ∑ k ∈ range 3,
  if i + k = d then Cc g ((j + 2 * h) % 4) i k * ang t (2 * h) (j - 2 * h) i k else 0

/-- The kinetic energy's angular matrix element, into the harmonic `(h, j)` from `(h + t - 1, j + 2 t - d)`. -/
def TT (g : Par) (t h j d : ℕ) : ℝ := if 1 ≤ h + t ∧ d ≤ j + 2 * t ∧ j + 2 * t - d ≤ 4 * (h + t - 1) then
  nr (h + t - 1) (j + 2 * t - d) / nr h j * Tc g t (h + t - 1) (j + 2 * t - d) d else 0

def Vop (E : ℝ) : ℝ[X] →ₗ[ℝ] ℝ[X] := -Rm ρ - E • (Rm ρ).comp (Rm ρ)
def Xop (t : ℕ) (l : ℝ) : ℝ[X] →ₗ[ℝ] ℝ[X] := (Th ρ (sa t l)).comp (Th ρ (sb t l))

/-- The components of `r² (H - E) f`. -/
def res (g : Par) (E : ℝ) (f : ℕ → ℕ → ℝ[X]) (h j : ℕ) : ℝ[X] := Vop ρ E (f h j) +
  ∑ t ∈ range 3, ∑ d ∈ range 5, TT g t h j d • Xop ρ t (2 * (h + t - 1 : ℕ)) (f (h + t - 1) (j + 2 * t - d))

lemma vm_smul (c : ℝ) (P l m x) : vm ρ (c • P) l m x = c • vm ρ P l m x := by simp [vm_eq, rad, mul_smul]

lemma lut_um (g) (v : P ∈ Van 3) (hx : x ≠ 0) (h j) : (-‖x‖ ^ 2 / 2) • lut g (um ρ P h j) x =
    ∑ t ∈ range 3, ∑ d ∈ range 5, Tc g t h j d • nr h j • vm ρ (Xop ρ t (2 * h) P) (2 * h + 2 - 2 * t) (j - 2 * h + d - 2) x := by
  rw [um, lut_vm ρ g (Submodule.smul_mem _ _ v) hx, show (((j : ℤ) - 2 * h) % 4).toNat = (j + 2 * h) % 4 by omega,
    ← Finset.sum_product', Finset.sum_comm]
  --> ⊢ ∑ y ∈ range 3, ∑ x_1 ∈ range 3 ×ˢ range 3, (Cc g ((j + 2 * h) % 4) x_1.1 x_1.2 * ang y (↑(2 * ↑h)) (↑(↑j - 2 * ↑h)) x_1.1 x_1.2) • vm ρ ((Th ρ (sa y ↑(2 * ↑h))) ((Th ρ (sb y ↑(2 * ↑h))) (nr h j • P))) (2 * ↑h + 2 - 2 * ↑y) (↑j - 2 * ↑h + ↑x_1.1 + ↑x_1.2 - 2) x = …
  refine Finset.sum_congr rfl fun t _ => ?_
  --> t : ℕ;  x✝ : t ∈ range 3
  --> ⊢ ∑ x_1 ∈ range 3 ×ˢ range 3, (Cc g ((j + 2 * h) % 4) x_1.1 x_1.2 * ang t (↑(2 * ↑h)) (↑(↑j - 2 * ↑h)) x_1.1 x_1.2) • vm ρ ((Th ρ (sa t ↑(2 * ↑h))) ((Th ρ (sb t ↑(2 * ↑h))) (nr h j • P))) (2 * ↑h + 2 - 2 * ↑t) (↑j - 2 * ↑h + ↑x_1.1 + ↑x_1.2 - 2) x = …
  simp only [Tc, ← Finset.sum_product']; simp only [Finset.sum_smul]
  --> ⊢ … = ∑ x_1 ∈ range 5, ∑ i ∈ range 3 ×ˢ range 3, (if i.1 + i.2 = x_1 then Cc g ((j + 2 * h) % 4) i.1 i.2 * ang t (2 * ↑h) (↑j - 2 * ↑h) i.1 i.2 else 0) • nr h j • vm ρ ((Xop ρ t (2 * ↑h)) P) (2 * ↑h + 2 - 2 * ↑t) (↑j - 2 * ↑h + ↑x_1 - 2) x
  rw [Finset.sum_comm]
  --> ⊢ … = ∑ y ∈ range 3 ×ˢ range 3, ∑ x_1 ∈ range 5, (if y.1 + y.2 = x_1 then Cc g ((j + 2 * h) % 4) y.1 y.2 * ang t (2 * ↑h) (↑j - 2 * ↑h) y.1 y.2 else 0) • …
  refine Finset.sum_congr rfl fun p hp => ?_
  --> p : ℕ × ℕ;  hp : p ∈ range 3 ×ˢ range 3
  --> ⊢ (Cc g ((j + 2 * h) % 4) p.1 p.2 * ang t (↑(2 * ↑h)) (↑(↑j - 2 * ↑h)) p.1 p.2) • vm ρ … (2 * ↑h + 2 - 2 * ↑t) (↑j - 2 * ↑h + ↑p.1 + ↑p.2 - 2) x = ∑ x_1 ∈ range 5, (if p.1 + p.2 = x_1 then Cc g ((j + 2 * h) % 4) p.1 p.2 * ang t (2 * ↑h) (↑j - 2 * ↑h) p.1 p.2 else 0) • …
  simp at hp
  --> hp : p.1 < 3 ∧ p.2 < 3
  simp [vm_smul, Xop, show p.1 + p.2 < 5 by omega, add_assoc]

lemma fld_res (g E) (v : ∀ h j, f h j ∈ Van 3) (z : ∀ h j, H ≤ h → f h j = 0) (x) (hx : x ≠ 0) :
    fld ρ H (res ρ g E f) x = (-‖x‖ ^ 2 / 2) • lut g (fld ρ H f) x - (‖x‖ + E * ‖x‖ ^ 2) • fld ρ H f x := by
  have r (p : Σ _ : ℕ, ℕ) := um_reg ρ (v p.1 p.2) p.1 p.2
  --> r : ∀ (p : (_ : ℕ) × ℕ), Reg 2 0 (um ρ (f p.fst p.snd) p.fst p.snd)
  have l : lut g (fld ρ H f) x = ∑ p ∈ idx H, lut g (um ρ (f p.1 p.2) p.1 p.2) x := by
    have d (w) := dd_congr (f := dd w (fld ρ H f)) (fun x hx => dd_sum _ (fun p => (r p).diff x hx) w)
    --> d : ∀ (w v x : Space), x ≠ 0 → dd v (dd w (fld ρ H f)) x = dd v (fun x => ∑ i ∈ idx H, dd w (um ρ (f i.fst i.snd) i.fst i.snd) x) x
    simp only [lut, d _ _ x hx, dd_sum _ fun p => ((r p).d _).diff x hx, map_sum, Fin.sum_univ_three, Finset.sum_add_distrib]
  simp only [l, Finset.smul_sum, lut_um ρ g (v _ _) hx, fld, res, um_eq, map_add, map_sum, map_smul, Finset.sum_add_distrib]
  rw [sub_eq_neg_add, ← Finset.sum_neg_distrib]
  congr 1
  --> ⊢ ∑ x_1 ∈ idx H, (umL ρ x_1.fst x_1.snd x) ((Vop ρ E) (f x_1.fst x_1.snd)) = ∑ x_1 ∈ idx H, -((‖x‖ + E * ‖x‖ ^ 2) • (umL ρ x_1.fst x_1.snd x) (f x_1.fst x_1.snd))
  · refine Finset.sum_congr rfl fun p _ => ?_
    --> p : (_ : ℕ) × ℕ;  x✝ : p ∈ idx H
    --> ⊢ (umL ρ p.fst p.snd x) ((Vop ρ E) (f p.fst p.snd)) = -((‖x‖ + E * ‖x‖ ^ 2) • (umL ρ p.fst p.snd x) (f p.fst p.snd))
    have w := Van.pred (Van.pred (v p.1 p.2))
    --> w : f p.fst p.snd ∈ Van 1
    have a := rad_mul ρ w (norm_nonneg x); have b := rad_mul ρ (Van.rm ρ w) (norm_nonneg x)
    --> a : rad ρ ((Rm ρ) (f p.fst p.snd)) ‖x‖ = ‖x‖ * rad ρ (f p.fst p.snd) ‖x‖
    --> b : rad ρ ((Rm ρ) ((Rm ρ) (f p.fst p.snd))) ‖x‖ = ‖x‖ * rad ρ ((Rm ρ) (f p.fst p.snd)) ‖x‖
    simp only [rad] at a b
    --> a : eval (sg ρ ‖x‖) ((Rm ρ) (f p.fst p.snd)) = ‖x‖ * eval (sg ρ ‖x‖) (f p.fst p.snd)
    --> b : eval (sg ρ ‖x‖) ((Rm ρ) ((Rm ρ) (f p.fst p.snd))) = ‖x‖ * eval (sg ρ ‖x‖) ((Rm ρ) (f p.fst p.snd))
    simp [umL, Vop, a, b]; /-> ⊢ (-(‖x‖ * eval (sg ρ ‖x‖) (f p.fst p.snd)) - E * (‖x‖ * (‖x‖ * eval (sg ρ ‖x‖) (f p.fst p.snd)))) • nr p.fst p.snd • YY (2 * ↑p.fst) (↑p.snd - 2 * ↑p.fst) x • sp (↑p.snd - 2 * ↑p.fst) = -((‖x‖ + E * ‖x‖ ^ 2) • eval (sg ρ ‖x‖) (f p.fst p.snd) • nr p.fst p.snd • YY (2 * ↑p.fst) (↑p.snd - 2 * ↑p.fst) x • sp (↑p.snd - 2 * ↑p.fst)) -/ module
  --> ⊢ ∑ x_1 ∈ idx H, ∑ x_2 ∈ range 3, ∑ x_3 ∈ range 5, TT g x_2 x_1.fst x_1.snd x_3 • (umL ρ x_1.fst x_1.snd x) ((Xop ρ x_2 (2 * ↑(x_1.fst + x_2 - 1))) (f (x_1.fst + x_2 - 1) (x_1.snd + 2 * x_2 - x_3))) = ∑ x_1 ∈ idx H, ∑ t ∈ range 3, ∑ d ∈ range 5, Tc g t x_1.fst x_1.snd d • nr x_1.fst x_1.snd • vm ρ ((Xop ρ t (2 * ↑x_1.fst)) (f x_1.fst x_1.snd)) (2 * ↑x_1.fst + 2 - 2 * ↑t) (↑x_1.snd - 2 * ↑x_1.fst + ↑d - 2) x
  rw [Finset.sum_comm, Finset.sum_comm (s := idx H)]; refine Finset.sum_congr rfl fun t ht => ?_
  --> t : ℕ;  ht : t ∈ range 3
  --> ⊢ ∑ x_1 ∈ idx H, ∑ x_2 ∈ range 5, TT g t x_1.fst x_1.snd x_2 • (umL ρ x_1.fst x_1.snd x) ((Xop ρ t (2 * ↑(x_1.fst + t - 1))) (f (x_1.fst + t - 1) (x_1.snd + 2 * t - x_2))) = ∑ x_1 ∈ idx H, …
  rw [Finset.sum_comm, Finset.sum_comm (s := idx H)]; refine Finset.sum_congr rfl fun d hd => ?_
  --> d : ℕ;  hd : d ∈ range 5
  --> ⊢ ∑ x_1 ∈ idx H, TT g t x_1.fst x_1.snd d • (umL ρ x_1.fst x_1.snd x) ((Xop ρ t (2 * ↑(x_1.fst + t - 1))) (f (x_1.fst + t - 1) (x_1.snd + 2 * t - d))) = ∑ x_1 ∈ idx H, …
  have c {h j} (n : TT g t h j d • umL ρ h j x (Xop ρ t (2 * (h + t - 1 : ℕ)) (f (h + t - 1) (j + 2 * t - d))) ≠ 0) :
      (1 ≤ h + t ∧ d ≤ j + 2 * t ∧ j + 2 * t - d ≤ 4 * (h + t - 1)) ∧ ¬H ≤ h + t - 1 :=
    ⟨by_contra fun e => n (by rw [TT, if_neg e, zero_smul]), fun e => n (by simp [z _ _ e])⟩
  have eq {h j : ℕ} (e : 1 ≤ h + t ∧ d ≤ j + 2 * t ∧ j + 2 * t - d ≤ 4 * (h + t - 1)) (P) : TT g t h j d • umL ρ h j x P =
      Tc g t (h + t - 1) (j + 2 * t - d) d • nr (h + t - 1) (j + 2 * t - d) •
        vm ρ P (2 * (h + t - 1 : ℕ) + 2 - 2 * t) ((j + 2 * t - d : ℕ) - 2 * (h + t - 1 : ℕ) + d - 2) x := by
    have := nr_pos h j
    --> this : 0 < nr h j
    rw [TT, if_pos e, ← um_eq, um, vm_smul, smul_smul, smul_smul]
    --> ⊢ (nr (h + t - 1) (j + 2 * t - d) / nr h j * … * nr h j) • vm ρ P (2 * ↑h) (↑j - 2 * ↑h) x = (Tc g t (h + t - 1) (j + 2 * t - d) d * nr (h + t - 1) (j + 2 * t - d)) • …
    congr 1; field_simp; /-> ⊢ vm ρ P (2 * ↑h) (↑j - 2 * ↑h) x = … -/ congr 1 <;> omega
  refine Finset.sum_bij_ne_zero (fun p _ _ => ⟨p.1 + t - 1, p.2 + 2 * t - d⟩) ?_ ?_ ?_ fun p _ n => eq (c n).1 _
  --> ⊢ ∀ a ∈ idx H, TT g t a.fst a.snd d • (umL ρ a.fst a.snd x) ((Xop ρ t (2 * ↑(a.fst + t - 1))) (f (a.fst + t - 1) (a.snd + 2 * t - d))) ≠ 0 → ⟨a.fst + t - 1, a.snd + 2 * t - d⟩ ∈ idx H
  · intro p _ n; have := c n; simp [idx]; /-> p : (_ : ℕ) × ℕ;  h₁✝ : p ∈ idx H;  n : TT g t p.fst p.snd d • (umL ρ p.fst p.snd x) ((Xop ρ t (2 * ↑(p.fst + t - 1))) (f (p.fst + t - 1) (p.snd + 2 * t - d))) ≠ 0;  this : (1 ≤ p.fst + t ∧ d ≤ p.snd + 2 * t ∧ p.snd + 2 * t - d ≤ 4 * (p.fst + t - 1)) ∧ ¬H ≤ p.fst + t - 1  ⊢ p.fst + t ≤ H + 1 ∧ p.snd + 2 * t ≤ 4 * (p.fst + t - 1) + d -/ omega
  --> ⊢ ∀ a₁ ∈ idx H, TT g t a₁.fst a₁.snd d • (umL ρ a₁.fst a₁.snd x) ((Xop ρ t (2 * ↑(a₁.fst + t - 1))) (f (a₁.fst + t - 1) (a₁.snd + 2 * t - d))) ≠ 0 → ∀ a₂ ∈ idx H, TT g t a₂.fst a₂.snd d • (umL ρ a₂.fst a₂.snd x) ((Xop ρ t (2 * ↑(a₂.fst + t - 1))) (f (a₂.fst + t - 1) (a₂.snd + 2 * t - d))) ≠ 0 → ⟨a₁.fst + t - 1, a₁.snd + 2 * t - d⟩ = ⟨a₂.fst + t - 1, a₂.snd + 2 * t - d⟩ → a₁ = a₂
  · rintro ⟨h, j⟩ _ n ⟨h', j'⟩ _ n'; have a := c n; have b := c n'; simp at a b ⊢; omega
  --> ⊢ ∀ b ∈ idx H, Tc g t b.fst b.snd d • nr b.fst b.snd • vm ρ ((Xop ρ t (2 * ↑b.fst)) (f b.fst b.snd)) (2 * ↑b.fst + 2 - 2 * ↑t) (↑b.snd - 2 * ↑b.fst + ↑d - 2) x ≠ 0 → ∃ a, ∃ (_ : a ∈ idx H) (_ : TT g t a.fst a.snd d • (umL ρ a.fst a.snd x) ((Xop ρ t (2 * ↑(a.fst + t - 1))) (f (a.fst + t - 1) (a.snd + 2 * t - d))) ≠ 0), ⟨a.fst + t - 1, a.snd + 2 * t - d⟩ = b
  · rintro ⟨h, j⟩ m n
    --> h j : ℕ;  m : ⟨h, j⟩ ∈ idx H
    --> n : Tc g t ⟨h, j⟩.fst ⟨h, j⟩.snd d • nr ⟨h, j⟩.fst ⟨h, j⟩.snd • vm ρ ((Xop ρ t (2 * ↑⟨h, j⟩.fst)) (f ⟨h, j⟩.fst ⟨h, j⟩.snd)) (2 * ↑⟨h, j⟩.fst + 2 - 2 * ↑t) (↑⟨h, j⟩.snd - 2 * ↑⟨h, j⟩.fst + ↑d - 2) x ≠ 0
    --> ⊢ ∃ a, ∃ (_ : a ∈ idx H) (_ : …), ⟨a.fst + t - 1, a.snd + 2 * t - d⟩ = ⟨h, j⟩
    have a : ¬H ≤ h := fun e => n (by simp [z _ _ e, vm_eq, rad])
    have b := mt (RR_van (2 * h + 2 - 2 * t) (j - 2 * h + d - 2) x) fun e => n (by simp [vm_eq, YY, e])
    --> b : ¬(2 * ↑h + 2 - 2 * ↑t < ↑j - 2 * ↑h + ↑d - 2 ∨ 2 * ↑h + 2 - 2 * ↑t < -(↑j - 2 * ↑h + ↑d - 2))
    simp [idx] at m
    --> m : h ≤ H ∧ j ≤ 4 * h
    have e1 : h + 1 - t + t - 1 = h := by omega
    have e2 : j + d - 2 * t + 2 * t - d = j := by omega
    refine ⟨⟨h + 1 - t, j + d - 2 * t⟩, by simp [idx]; omega, ?_, by simp [e1, e2]⟩
    --> ⊢ TT g t ⟨h + 1 - t, j + d - 2 * t⟩.fst ⟨h + 1 - t, j + d - 2 * t⟩.snd d • (umL ρ ⟨h + 1 - t, j + d - 2 * t⟩.fst ⟨h + 1 - t, j + d - 2 * t⟩.snd x) ((Xop ρ t (2 * ↑(⟨h + 1 - t, j + d - 2 * t⟩.fst + t - 1))) (f (⟨h + 1 - t, j + d - 2 * t⟩.fst + t - 1) (⟨h + 1 - t, j + d - 2 * t⟩.snd + 2 * t - d))) ≠ 0
    dsimp only; /-> ⊢ TT g t (h + 1 - t) (j + d - 2 * t) d • (umL ρ (h + 1 - t) (j + d - 2 * t) x) ((Xop ρ t (2 * ↑(h + 1 - t + t - 1))) (f (h + 1 - t + t - 1) (j + d - 2 * t + 2 * t - d))) ≠ 0 -/ rwa [eq (by omega), e1, e2]

lemma fld_upper {E} (v : ∀ h j, f h j ∈ Van 2) (neg : B phys E (fld ρ H f) (fld ρ H f) < 0) : ¬Claim E := by
  have R0 := ρ.hR
  --> R0 : 0 < ρ.R
  have w (h j) : ∃ Q ∈ Van 1, f h j = (1 - X) * Q := by
    obtain ⟨Q, e⟩ := v h j; /-> Q : ℝ[X];  e : (LinearMap.mulLeft ℝ ((1 - X) ^ 2)) Q = f h j -/ exact ⟨_, ⟨Q, rfl⟩, by simp only [← e, LinearMap.mulLeft_apply]; /-> ⊢ (1 - X) ^ 2 * Q = (1 - X) * ((1 - X) ^ 1 * Q) -/ ring⟩
  choose f' v' e using w
  --> f' : ℕ → ℕ → ℝ[X];  v' : ∀ (h j : ℕ), f' h j ∈ Van 1;  e : ∀ (h j : ℕ), f h j = (1 - X) * f' h j
  have e (x) : fld ρ H f x = (1 - sg ρ ‖x‖) • fld ρ H f' x := by simp [fld, um_eq, umL, e, Finset.smul_sum, mul_smul]
  obtain ⟨C, hC⟩ := (fld_reg ρ H v').b.bd
  --> C : ℝ;  hC : ∀ (x : Space), x ≠ 0 → ‖x‖ ^ 0 * ‖fld ρ H f' x‖ ≤ C
  refine not_claim (fld_reg ρ H v) (C := C / ρ.R) R0 (fun x hx lt => ContDiffAt.sum fun p _ => ?_) (fun x hx => ?_) (fun x hx lt => ?_) neg
  --> x : Space;  hx : x ≠ 0;  lt : ‖x‖ < ρ.R;  p : (_ : ℕ) × ℕ;  x✝ : p ∈ idx H
  --> ⊢ ContDiffAt ℝ (↑⊤) (fun x => um ρ (f p.fst p.snd) p.fst p.snd x) x
  · have r : 0 < ‖x‖ := by simpa
    have n : ContDiffAt ℝ (⊤ : ℕ∞) (‖·‖) x := contDiffAt_norm ℝ hx
    have a (P) : ContDiffAt ℝ (⊤ : ℕ∞) (fun x : Space => rad ρ P ‖x‖ / ‖x‖ ^ 0) x :=
      ((P.contDiff_aeval (𝕜 := ℝ) _).contDiffAt.comp x ((n.div_const ρ.R).rpow_const_of_ne (p := (ρ.q : ℝ)⁻¹) (by positivity))).congr_of_eventuallyEq
        ((n.continuousAt.eventually (eventually_le_nhds lt)).mono fun y hy => by simp [rad, sg_in ρ (norm_nonneg y) hy])
    have b (l : ℤ) : ContDiffAt ℝ (⊤ : ℕ∞) (fun x : Space => ‖x‖ ^ l) x := by simpa using n.rpow_const_of_ne (p := l) r.ne'
    exact ((ContinuousLinearMap.id ℝ ℂ).smulRight (sp _)).contDiff.contDiffAt.comp x ((a _).smul ((b _).smul (RR_smooth _ _).contDiffAt))
  --> x : Space;  hx : ρ.R ≤ ‖x‖  ⊢ fld ρ H f x = 0
  · simp [fld, um, vm_eq, rad_out ρ (Submodule.smul_mem _ _ (Van.pred (v _ _))) hx]
  --> x : Space;  hx : x ≠ 0;  lt : ‖x‖ < ρ.R  ⊢ ‖fld ρ H f x‖ ≤ C / ρ.R * (ρ.R - ‖x‖)
  · have m := sg_mem ρ (norm_nonneg x)
    --> m : sg ρ ‖x‖ ∈ Set.Icc 0 1
    have s := sg_pow ρ (norm_nonneg x) lt.le ▸ pow_le_of_le_one m.1 m.2 (show ρ.q ≠ 0 by have := ρ.hq; /-> this : 2 ≤ ρ.q -/ omega)
    --> s : ‖x‖ / ρ.R ≤ sg ρ ‖x‖
    have c : ‖fld ρ H f' x‖ ≤ C := by simpa using hC x hx
    rw [e, norm_smul, Real.norm_of_nonneg (sub_nonneg.2 m.2), show C / ρ.R * (ρ.R - ‖x‖) = (1 - ‖x‖ / ρ.R) * C by field_simp]
    --> ⊢ (1 - sg ρ ‖x‖) * ‖fld ρ H f' x‖ ≤ (1 - ‖x‖ / ρ.R) * C
    gcongr; /-> ⊢ 0 ≤ 1 - ‖x‖ / ρ.R -/ linarith [m.2]

def wgt (h : ℕ) : ℝ := if h = 0 then 64 else 16 / 15 / (2 * h * (2 * h + 1))

set_option maxHeartbeats 600000 in
/-- Both bounds, from integrals of polynomials. -/
theorem analytic {g σ E E'} (s : Slack g E' σ) (le : E ≤ E') (v : ∀ h j, f h j ∈ Van 4) (z : ∀ h j, H ≤ h → f h j = 0)
    (lo : ∑ p ∈ idx H, wgt p.1 * Lam ρ (res ρ g E f p.1 p.2 * res ρ g E f p.1 p.2) ≤ σ * ∑ p ∈ idx H, Lam ρ (f p.1 p.2 * res ρ g E f p.1 p.2))
    (hi : ∑ p ∈ idx H, Lam ρ (f p.1 p.2 * res ρ g E f p.1 p.2) < (E' - E) * Lam ρ (Rm ρ (f 0 0) * Rm ρ (f 0 0))) :
    (∀ ψ, Reg 2 0 ψ → 0 ≤ B g E ψ ψ) ∧ (g = phys → ¬Claim E') := by
  have v3 (h j) := Van.pred (v h j)
  --> v3 : ∀ (h j : ℕ), f h j ∈ Van 3
  have v2 (h j) := Van.pred (v3 h j)
  --> v2 : ∀ (h j : ℕ), f h j ∈ Van 2
  have v1 (h j) := Van.pred (v2 h j)
  --> v1 : ∀ (h j : ℕ), f h j ∈ Van 1
  have r := fld_reg ρ H v3
  --> r : Reg 2 0 (fld ρ H f)
  have key {u} (hu : Reg 2 0 u) := B_res hu.one r (fld_res ρ H g E v3 z)
  --> key : ∀ {u : Space → V}, Reg 2 0 u → B g E u (fld ρ H f) = hh u (fld ρ H (res ρ g E f))
  have w2 (h j) : res ρ g E f h j ∈ Van 2 := by
   simp only [res, Vop, Xop, LinearMap.sub_apply, LinearMap.neg_apply, LinearMap.smul_apply, LinearMap.comp_apply]
   --> ⊢ -(Rm ρ) (f h j) - E • (Rm ρ) ((Rm ρ) (f h j)) + ∑ t ∈ range 3, ∑ d ∈ range 5, TT g t h j d • (Th ρ (sa t (2 * ↑(h + t - 1)))) ((Th ρ (sb t (2 * ↑(h + t - 1)))) (f (h + t - 1) (j + 2 * t - d))) ∈ Van 2
   exact add_mem (sub_mem (neg_mem (Van.rm ρ (v2 h j))) (Submodule.smul_mem _ _ (Van.rm ρ (Van.rm ρ (v2 h j)))))
    (sum_mem fun _ _ => sum_mem fun _ _ => Submodule.smul_mem _ _ (Van.th ρ (Van.th ρ (v _ _) _) _))
  generalize res ρ g E f = F at lo hi key w2
  --> F : ℕ → ℕ → ℝ[X]
  --> lo : ∑ p ∈ idx H, wgt p.fst * (Lam ρ) (F p.fst p.snd * F p.fst p.snd) ≤ σ * ∑ p ∈ idx H, (Lam ρ) (f p.fst p.snd * F p.fst p.snd)
  --> hi : ∑ p ∈ idx H, (Lam ρ) (f p.fst p.snd * F p.fst p.snd) < (E' - E) * (Lam ρ) ((Rm ρ) (f 0 0) * (Rm ρ) (f 0 0))
  --> key : ∀ {u : Space → V}, Reg 2 0 u → B g E u (fld ρ H f) = hh u (fld ρ H F)
  --> w2 : ∀ (h j : ℕ), F h j ∈ Van 2
  have w1 (h j) := Van.pred (w2 h j)
  --> w1 : ∀ (h j : ℕ), F h j ∈ Van 1
  have w (c : ℕ → ℝ) (h j) := Submodule.smul_mem _ (c h) (w1 h j)
  --> w : ∀ (c : ℕ → ℝ) (h j : ℕ), c h • F h j ∈ Van 1
  have pos : 0 < 4 * Real.pi * ρ.q * ρ.R := by have := ρ.q2; have := ρ.hR; /-> this✝ : 2 ≤ ↑ρ.q;  this : 0 < ρ.R -/ positivity
  have Q := (key r).trans (hh_fld ρ H v1 w1)
  --> Q : B g E (fld ρ H f) (fld ρ H f) = 4 * Real.pi * ↑ρ.q * ρ.R * ∑ p ∈ idx H, (Lam ρ) (f p.fst p.snd * F p.fst p.snd)
  have neg : B g E' (fld ρ H f) (fld ρ H f) < 0 := by
    have n : ∫ x, ip (fld ρ H f x) (fld ρ H f x) = hh (fld ρ H fun h j => Rm ρ (f h j)) (fld ρ H fun h j => Rm ρ (f h j)) := by
      refine int_congr fun x hx => ?_
      --> x : Space;  hx : x ≠ 0
      --> ⊢ (ip (fld ρ H f x)) (fld ρ H f x) = (ip (fld ρ H (fun h j => (Rm ρ) (f h j)) x)) (fld ρ H (fun h j => (Rm ρ) (f h j)) x) / ‖x‖ ^ 2
      have : fld ρ H (fun h j => Rm ρ (f h j)) x = ‖x‖ • fld ρ H f x := by
        simp only [fld, um, vm_eq, ← map_smul, rad_mul ρ (Submodule.smul_mem _ _ (v1 _ _)) (norm_nonneg x), Finset.smul_sum, mul_smul]
      have n : ‖x‖ ≠ 0 := by simpa
      simp [this]; /-> ⊢ (ip (fld ρ H f x)) (fld ρ H f x) = ‖x‖ * (‖x‖ * (ip (fld ρ H f x)) (fld ρ H f x)) / ‖x‖ ^ 2 -/ field_simp
    rw [hh_fld ρ H (fun h j => Van.rm ρ (v1 h j)) fun h j => Van.rm ρ (v1 h j)] at n
    --> n : … = 4 * Real.pi * ↑ρ.q * ρ.R * ∑ p ∈ idx H, (Lam ρ) ((Rm ρ) (f p.fst p.snd) * (Rm ρ) (f p.fst p.snd))
    have := Finset.single_le_sum (s := idx H) (a := ⟨0, 0⟩) (fun p _ => Lam_sq ρ (Rm ρ (f p.1 p.2))) (by simp [idx])
    --> this : (Lam ρ) ((Rm ρ) (f ⟨0, 0⟩.fst ⟨0, 0⟩.snd) * (Rm ρ) (f ⟨0, 0⟩.fst ⟨0, 0⟩.snd)) ≤ ∑ x ∈ idx H, (Lam ρ) ((Rm ρ) (f x.fst x.snd) * (Rm ρ) (f x.fst x.snd))
    have := mul_lt_mul_of_pos_left (hi.trans_le (mul_le_mul_of_nonneg_left this (sub_nonneg.2 le))) pos
    --> this : 4 * Real.pi * ↑ρ.q * ρ.R * ∑ p ∈ idx H, (Lam ρ) (f p.fst p.snd * F p.fst p.snd) < 4 * Real.pi * ↑ρ.q * ρ.R * ((E' - E) * …)
    rw [B_eq r.one r.one, n] at Q ⊢; linarith
  refine ⟨fun ψ hψ => ?_, fun e => fld_upper ρ H v2 (e ▸ neg)⟩
  --> ψ : Space → V;  hψ : Reg 2 0 ψ  ⊢ 0 ≤ B g E ψ ψ
  obtain ⟨c, hc⟩ := ell_fld ρ H (k := -4 * E') (by linarith [s.neg]) v1
  --> c : ℝ;  hc : ell (-4 * E') (fld ρ H f) = ![↑c, 0, 0, 0]
  let L (h : ℕ) : ℝ := 2 * h * (2 * h + 1)
  obtain ⟨G, W, T⟩ : ∃ G W, Tan (fld ρ H fun h j => (L h)⁻¹ • F h j) (fld ρ H fun h j => (L h / L h) • F h j) G W :=
    Tan.sum (idx H) (η := fun p => um ρ ((L p.1)⁻¹ • F p.1 p.2) p.1 p.2) (F := fun p => um ρ ((L p.1 / L p.1) • F p.1 p.2) p.1 p.2) fun p => by
      --> p : (_ : ℕ) × ℕ
      --> ⊢ ∃ G w, Tan (um ρ ((L p.fst)⁻¹ • F p.fst p.snd) p.fst p.snd) (um ρ ((L p.fst / L p.fst) • F p.fst p.snd) p.fst p.snd) G w
      have e (P : ℝ[X]) : nr p.1 p.2 • (L p.1 / L p.1) • P = (((2 * p.1 : ℤ) : ℝ) * ((2 * p.1 : ℤ) + 1)) • nr p.1 p.2 • (L p.1)⁻¹ • P := by
        simp only [smul_smul, L]; congr 1; push_cast; /-> ⊢ nr p.fst p.snd * (2 * ↑p.fst * (2 * ↑p.fst + 1) / (2 * ↑p.fst * (2 * ↑p.fst + 1))) = 2 * ↑p.fst * (2 * ↑p.fst + 1) * (nr p.fst p.snd * (2 * ↑p.fst * (2 * ↑p.fst + 1))⁻¹) -/ ring
      simp only [um, e]
      --> ⊢ ∃ G w, Tan (vm ρ (nr p.fst p.snd • (L p.fst)⁻¹ • F p.fst p.snd) (2 * ↑p.fst) (↑p.snd - 2 * ↑p.fst)) (vm ρ ((↑(2 * ↑p.fst) * (↑(2 * ↑p.fst) + 1)) • nr p.fst p.snd • (L p.fst)⁻¹ • F p.fst p.snd) (2 * ↑p.fst) (↑p.snd - 2 * ↑p.fst)) G w
      exact tan_vm ρ (Submodule.smul_mem _ _ (Submodule.smul_mem _ _ (w2 p.1 p.2))) _ _
  have b (c) := (fld_reg ρ H (w c)).b
  --> b : ∀ (c : ℕ → ℝ), Bd 0 (fld ρ H fun h j => c h • F h j)
  refine temple s le r hc neg (b fun h => 1 - L h / L h) T (fun u hu => ?_) ?_ hψ
  --> u : Space → V;  hu : Reg 2 0 u
  --> ⊢ B g E u (fld ρ H f) = hh u (fld ρ H fun h j => (1 - L h / L h) • F h j) + hh u (fld ρ H fun h j => (L h / L h) • F h j)
  · rw [key hu, hh, hh, hh, ← integral_add (int2 hu.b (b _)) (int2 hu.b (b _))]
    --> ⊢ ∫ (x : Space), (ip (u x)) (fld ρ H F x) / ‖x‖ ^ 2 = ∫ (a : Space), (ip (u a)) (fld ρ H (fun h j => (1 - L h / L h) • F h j) a) / ‖a‖ ^ 2 + (ip (u a)) (fld ρ H (fun h j => (L h / L h) • F h j) a) / ‖a‖ ^ 2
    simp only [← add_div, ← map_add, fld, um_eq, ← Finset.sum_add_distrib, ← add_smul, sub_add_cancel, one_smul]
  --> ⊢ 64 * hh (fld ρ H fun h j => (1 - L h / L h) • F h j) (fld ρ H fun h j => (1 - L h / L h) • F h j) + 16 / 15 * hh (fld ρ H fun h j => (L h)⁻¹ • F h j) (fld ρ H fun h j => (L h / L h) • F h j) ≤ σ * B g E (fld ρ H f) (fld ρ H f)
  · rw [Q, hh_fld ρ H (w _) (w _), hh_fld ρ H (w _) (w _), mul_left_comm σ]
    --> ⊢ 64 * (4 * Real.pi * ↑ρ.q * ρ.R * ∑ p ∈ idx H, (Lam ρ) ((1 - L p.fst / L p.fst) • F p.fst p.snd * (1 - L p.fst / L p.fst) • F p.fst p.snd)) + 16 / 15 * (4 * Real.pi * ↑ρ.q * ρ.R * ∑ p ∈ idx H, (Lam ρ) ((L p.fst)⁻¹ • F p.fst p.snd * (L p.fst / L p.fst) • F p.fst p.snd)) ≤ 4 * Real.pi * ↑ρ.q * ρ.R * (σ * ∑ p ∈ idx H, (Lam ρ) (f p.fst p.snd * F p.fst p.snd))
    refine le_trans (le_of_eq ?_) (mul_le_mul_of_nonneg_left lo pos.le)
    --> ⊢ … = 4 * Real.pi * ↑ρ.q * ρ.R * ∑ p ∈ idx H, wgt p.fst * (Lam ρ) (F p.fst p.snd * F p.fst p.snd)
    simp only [Finset.mul_sum, ← Finset.sum_add_distrib]
    --> ⊢ ∑ x ∈ idx H, (64 * (4 * Real.pi * ↑ρ.q * ρ.R * (Lam ρ) ((1 - L x.fst / L x.fst) • F x.fst x.snd * (1 - L x.fst / L x.fst) • F x.fst x.snd)) + 16 / 15 * (4 * Real.pi * ↑ρ.q * ρ.R * (Lam ρ) ((L x.fst)⁻¹ • F x.fst x.snd * (L x.fst / L x.fst) • F x.fst x.snd))) = ∑ i ∈ idx H, 4 * Real.pi * ↑ρ.q * ρ.R * (wgt i.fst * (Lam ρ) (F i.fst i.snd * F i.fst i.snd))
    refine Finset.sum_congr rfl fun p _ => ?_
    --> p : (_ : ℕ) × ℕ;  x✝ : p ∈ idx H
    --> ⊢ 64 * (4 * Real.pi * ↑ρ.q * ρ.R * (Lam ρ) ((1 - L p.fst / L p.fst) • F p.fst p.snd * (1 - L p.fst / L p.fst) • F p.fst p.snd)) + 16 / 15 * (4 * Real.pi * ↑ρ.q * ρ.R * (Lam ρ) ((L p.fst)⁻¹ • F p.fst p.snd * (L p.fst / L p.fst) • F p.fst p.snd)) = 4 * Real.pi * ↑ρ.q * ρ.R * (wgt p.fst * (Lam ρ) (F p.fst p.snd * F p.fst p.snd))
    by_cases e : p.1 = 0
    --> e : p.fst = 0
    · simp [wgt, e, L]; /-> ⊢ 64 * (4 * Real.pi * ↑ρ.q * ρ.R * (Lam ρ) (F 0 p.snd * F 0 p.snd)) = 4 * Real.pi * ↑ρ.q * ρ.R * (64 * (Lam ρ) (F 0 p.snd * F 0 p.snd)) -/ ring
    --> e : ¬p.fst = 0
    · have : L p.1 ≠ 0 := by positivity
      simp [wgt, e, this]; simp only [L]; /-> ⊢ 16 / 15 * (4 * Real.pi * ↑ρ.q * ρ.R * ((2 * ↑p.fst * (2 * ↑p.fst + 1))⁻¹ * …)) = 4 * Real.pi * ↑ρ.q * ρ.R * (16 / 15 / (2 * ↑p.fst * (2 * ↑p.fst + 1)) * (Lam ρ) (F p.fst p.snd * F p.fst p.snd)) -/ ring

end Hole
end

noncomputable section
namespace Hole
open Polynomial
open Finset (range sum_range_succ mem_range sum_congr)

/-! ## Expansions in a nearly orthonormal family, with a bound on what is left over -/

section rep
variable (ρ : Ra) {P Q : ℝ[X]} {g : ℕ → ℝ[X]} {n : ℕ} {p p' : ℕ → ℝ} {e e' : ℝ}

def nrm (P : ℝ[X]) : ℝ := √(Lam ρ (P * P))

lemma nrm_sq (P) : nrm ρ P ^ 2 = Lam ρ (P * P) := Real.sq_sqrt (Lam_sq ρ P)
lemma nrm_nonneg (P) : 0 ≤ nrm ρ P := Real.sqrt_nonneg _
lemma nrm_smul (c : ℝ) (P) : nrm ρ (c • P) = |c| * nrm ρ P := by
  rw [nrm, nrm, ← Real.sqrt_mul_self_eq_abs, ← Real.sqrt_mul (mul_self_nonneg c)]; /-> ⊢ √((Lam ρ) (c • P * c • P)) = √(c * c * (Lam ρ) (P * P)) -/ simp [mul_assoc]
lemma nrm_add (P Q) : nrm ρ (P + Q) ≤ nrm ρ P + nrm ρ Q := by
  have a := nrm_nonneg ρ P; have b := nrm_nonneg ρ Q
  --> a : 0 ≤ nrm ρ P;  b : 0 ≤ nrm ρ Q
  have d := discrim_le_zero (a := nrm ρ P ^ 2) (b := 2 * Lam ρ (P * Q)) (c := nrm ρ Q ^ 2) fun t =>
    (Lam_sq ρ (t • P + Q)).trans_eq (by simp [nrm_sq, mul_add, add_mul, mul_comm Q P]; /-> t : ℝ  ⊢ t * (t * (Lam ρ) (P * P)) + t * (Lam ρ) (P * Q) + (t * (Lam ρ) (P * Q) + (Lam ρ) (Q * Q)) = (Lam ρ) (P * P) * (t * t) + 2 * (Lam ρ) (P * Q) * t + (Lam ρ) (Q * Q) -/ ring)
  --> d : discrim (nrm ρ P ^ 2) (2 * (Lam ρ) (P * Q)) (nrm ρ Q ^ 2) ≤ 0
  have : Lam ρ (P * Q) ≤ nrm ρ P * nrm ρ Q := le_of_sq_le_sq (by rw [discrim] at d; linarith) (by positivity)
  refine Real.sqrt_le_iff.2 ⟨by positivity, ?_⟩
  --> ⊢ (Lam ρ) ((P + Q) * (P + Q)) ≤ (nrm ρ P + nrm ρ Q) ^ 2
  simp only [mul_add, add_mul, mul_comm Q P, map_add]; simp only [← nrm_sq]; /-> ⊢ nrm ρ P ^ 2 + (Lam ρ) (P * Q) + ((Lam ρ) (P * Q) + nrm ρ Q ^ 2) ≤ (nrm ρ P + nrm ρ Q) ^ 2 -/ linarith

def lin (n : ℕ) (c : ℕ → ℝ) (g : ℕ → ℝ[X]) : ℝ[X] := ∑ i ∈ range n, c i • g i

lemma lin_mem {S : Submodule ℝ ℝ[X]} {c} (h : ∀ i, g i ∈ S) : lin n c g ∈ S := sum_mem fun i _ => S.smul_mem _ (h i)
lemma Lam_lin (P c) : Lam ρ (P * lin n c g) = ∑ i ∈ range n, c i * Lam ρ (P * g i) := by simp [lin, Finset.mul_sum]
lemma lin_Lam (P c) : Lam ρ (lin n c g * P) = ∑ i ∈ range n, c i * Lam ρ (g i * P) := by simp [lin, Finset.sum_mul]
lemma map_lin (L : ℝ[X] →ₗ[ℝ] ℝ[X]) (c) : L (lin n c g) = lin n c fun i => L (g i) := by simp [lin]
lemma lin_lin (m a) (C : ℕ → ℕ → ℝ) : (lin m a fun k => lin n (C k) g) = lin n (fun c => ∑ k ∈ range m, a k * C k c) g := by
  simp only [lin, Finset.smul_sum, Finset.sum_smul, mul_smul]; /-> ⊢ ∑ i ∈ range m, ∑ x ∈ range n, a i • C i x • g x = ∑ x ∈ range n, ∑ x_1 ∈ range m, a x_1 • C x_1 x • g x -/ exact Finset.sum_comm

structure Rep (g : ℕ → ℝ[X]) (n : ℕ) (P : ℝ[X]) (p : ℕ → ℝ) (e : ℝ) : Prop where
  co : ∀ i < n, Lam ρ (P * g i) = p i
  err : nrm ρ (P - lin n p g) ≤ e

def Frame (g : ℕ → ℝ[X]) (n : ℕ) : Prop := ∀ c, nrm ρ (lin n c g) ≤ √(1.01 * ∑ i ∈ range n, c i ^ 2)

variable {ρ}

lemma Rep.cast (h : Rep ρ g n P p e) (a : P = Q) (b : ∀ i < n, p i = p' i) (c : e = e') : Rep ρ g n Q p' e' := by
  subst a c
  --> ⊢ Rep ρ g n P p' e
  refine ⟨fun i hi => (h.co i hi).trans (b i hi), ?_⟩
  --> ⊢ nrm ρ (P - lin n p' g) ≤ e
  rw [lin, sum_congr rfl fun i hi => by rw [← b i (mem_range.1 hi)]]; /-> ⊢ nrm ρ (P - ∑ i ∈ range n, p i • g i) ≤ e -/ exact h.err

lemma Rep.zero : Rep ρ g n 0 (fun _ => 0) 0 := ⟨by simp, by simp [lin, nrm]⟩

lemma Rep.add (h : Rep ρ g n P p e) (k : Rep ρ g n Q p' e') : Rep ρ g n (P + Q) (fun i => p i + p' i) (e + e') := by
  refine ⟨fun i hi => by rw [add_mul, map_add, h.co i hi, k.co i hi], le_trans (le_of_eq ?_) ((nrm_add ρ _ _).trans (add_le_add h.err k.err))⟩
  --> ⊢ nrm ρ (P + Q - lin n (fun i => p i + p' i) g) = nrm ρ (P - lin n p g + (Q - lin n p' g))
  simp only [lin, add_smul, Finset.sum_add_distrib]; congr 1; /-> ⊢ P + Q - (∑ x ∈ range n, p x • g x + ∑ x ∈ range n, p' x • g x) = P - ∑ i ∈ range n, p i • g i + (Q - ∑ i ∈ range n, p' i • g i) -/ ring

lemma Rep.smul (h : Rep ρ g n P p e) (c : ℝ) : Rep ρ g n (c • P) (fun i => c * p i) (|c| * e) := by
  refine ⟨fun i hi => by simp [h.co i hi], le_trans (le_of_eq ?_) (mul_le_mul_of_nonneg_left h.err (abs_nonneg c))⟩
  --> ⊢ nrm ρ (c • P - lin n (fun i => c * p i) g) = |c| * nrm ρ (P - lin n p g)
  simp only [← nrm_smul, lin, smul_sub, Finset.smul_sum, mul_smul]

lemma Rep.sum {m} {P : ℕ → ℝ[X]} {p : ℕ → ℕ → ℝ} {e : ℕ → ℝ} (h : ∀ k < m, Rep ρ g n (P k) (p k) (e k)) :
    Rep ρ g n (∑ k ∈ range m, P k) (fun i => ∑ k ∈ range m, p k i) (∑ k ∈ range m, e k) := by
  induction m with
  --> h : ∀ k < 0, Rep ρ g n (P k) (p k) (e k)
  --> ⊢ Rep ρ g n (∑ k ∈ range 0, P k) (fun i => ∑ k ∈ range 0, p k i) (∑ k ∈ range 0, e k)
  | zero => exact Rep.zero
  --> ih : (∀ k < m, Rep ρ g n (P k) (p k) (e k)) → Rep ρ g n (∑ k ∈ range m, P k) (fun i => ∑ k ∈ range m, p k i) (∑ k ∈ range m, e k)
  --> h : ∀ k < m + 1, Rep ρ g n (P k) (p k) (e k)
  --> ⊢ Rep ρ g n (∑ k ∈ range (m + 1), P k) (fun i => ∑ k ∈ range (m + 1), p k i) (∑ k ∈ range (m + 1), e k)
  | succ m ih => simp only [sum_range_succ]; /-> ⊢ Rep ρ g n (∑ k ∈ range m, P k + P m) (fun i => ∑ k ∈ range m, p k i + p m i) (∑ k ∈ range m, e k + e m) -/ exact (ih fun k l => h k (by omega)).add (h m (by omega))

lemma Rep.comb {m} {P : ℕ → ℝ[X]} {p : ℕ → ℕ → ℝ} {e : ℕ → ℝ} (h : ∀ k < m, Rep ρ g n (P k) (p k) (e k)) (c : ℕ → ℝ) :
    Rep ρ g n (lin m c P) (fun i => ∑ k ∈ range m, c k * p k i) (∑ k ∈ range m, |c k| * e k) :=
  Rep.sum fun k l => (h k l).smul (c k)

lemma Rep.rest (h : Rep ρ g n P p e) (F : Frame ρ g n) (c) : nrm ρ (P - lin n c g) ≤ e + √(1.01 * ∑ i ∈ range n, (p i - c i) ^ 2) := by
  refine le_trans (le_of_eq ?_) ((nrm_add ρ _ _).trans (add_le_add h.err (F _)))
  --> ⊢ nrm ρ (P - lin n c g) = nrm ρ (P - lin n p g + lin n (fun i => p i - c i) g)
  simp [lin, sub_smul]

lemma Rep.square (h : Rep ρ g n P p e) (F : Frame ρ g n) : Lam ρ (P * P) ≤ (√(1.01 * ∑ i ∈ range n, p i ^ 2) + e) ^ 2 := by
  rw [← nrm_sq, add_comm]
  --> ⊢ nrm ρ P ^ 2 ≤ (e + √(1.01 * ∑ i ∈ range n, p i ^ 2)) ^ 2
  exact pow_le_pow_left₀ (nrm_nonneg ρ P) (by simpa only [lin, zero_smul, Finset.sum_const_zero, sub_zero] using h.rest F fun _ => 0) 2

lemma Rep.dot (h : Rep ρ g n P p e) (c) : Lam ρ (P * lin n c g) = ∑ i ∈ range n, c i * p i := by
  rw [Lam_lin]; /-> ⊢ ∑ i ∈ range n, c i * (Lam ρ) (P * g i) = ∑ i ∈ range n, c i * p i -/ exact sum_congr rfl fun i hi => by rw [h.co i (mem_range.1 hi)]

lemma frame_of {G : ℕ → ℕ → ℝ} (h : ∀ i < n, ∀ k < n, Lam ρ (g i * g k) = G i k)
    (psd : Numerics.psd n fun i k => (if i = k then 1.01 else 0) - G i k) : Frame ρ g n := fun c => by
  --> ⊢ nrm ρ (lin n c g) ≤ √(1.01 * ∑ i ∈ range n, c i ^ 2)
  refine Real.sqrt_le_sqrt (sub_nonneg.1 ((psd c).trans_eq ?_))
  --> ⊢ ∑ i ∈ range n, ∑ j ∈ range n, c i * (fun i k => (if i = k then 1.01 else 0) - G i k) i j * c j = 1.01 * ∑ i ∈ range n, c i ^ 2 - (Lam ρ) (lin n c g * lin n c g)
  rw [lin_Lam, Finset.mul_sum, ← Finset.sum_sub_distrib]
  --> ⊢ … = ∑ x ∈ range n, (1.01 * c x ^ 2 - c x * (Lam ρ) (g x * lin n c g))
  refine sum_congr rfl fun i hi => ?_
  --> i : ℕ;  hi : i ∈ range n  ⊢ … = 1.01 * c i ^ 2 - c i * (Lam ρ) (g i * lin n c g)
  simp only [mul_sub, sub_mul, Finset.sum_sub_distrib, Lam_lin, Finset.mul_sum]
  --> ⊢ ∑ x ∈ range n, (c i * if i = x then 1.01 else 0) * c x - ∑ x ∈ range n, c i * G i x * c x = 1.01 * c i ^ 2 - ∑ i_1 ∈ range n, c i * (c i_1 * (Lam ρ) (g i * g i_1))
  congr 1
  --> ⊢ ∑ x ∈ range n, (c i * if i = x then 1.01 else 0) * c x = 1.01 * c i ^ 2
  · simp [mem_range.1 hi]; /-> ⊢ c i * 1.01 * c i = 1.01 * c i ^ 2 -/ ring
  --> ⊢ ∑ x ∈ range n, c i * G i x * c x = ∑ i_1 ∈ range n, c i * (c i_1 * (Lam ρ) (g i * g i_1))
  · exact sum_congr rfl fun k hk => by rw [h i (mem_range.1 hi) k (mem_range.1 hk)]; /-> k : ℕ;  hk : k ∈ range n  ⊢ c i * G i k * c k = c i * (c k * G i k) -/ ring
end rep

/-! ## What the tables of `numerics.py` mean -/

open Numerics (K N M NB H RU CB A off rank blk W0 W1 W2 W3 W4 SP XG PG EG PY EY PB EB EL EU src count mixing own outs PL EE)

def ra : Ra := ⟨Numerics.q, Numerics.Rad, by norm_num [Numerics.q], by norm_num [Numerics.Rad]⟩
def par : Par := ⟨Numerics.g1, Numerics.g2, Numerics.g3⟩

lemma q_eq : Numerics.q = ra.q := rfl
lemma R_eq : Numerics.Rad = ra.R := rfl
lemma up_eq : Numerics.up = up ra := rfl
lemma dn_eq : Numerics.dn = dn ra := rfl
lemma TT_eq : Numerics.TT = TT par := rfl

def stepP (o p : ℕ) (P : ℝ[X]) : ℝ[X] :=
  if 4 < o + p then (ra.q : ℝ)⁻¹ • (X * (1 - X) * derivative P - (p : ℝ) • (X * P)) else P - X * P

lemma step_eq (o p P n) : Numerics.step o p n (mom ra P (n - 1)) (mom ra P n) (mom ra P (n + 1)) = mom ra (stepP o p P) n := by
  simp only [Numerics.step, stepP, up_eq, dn_eq, q_eq]
  split_ifs <;> simp only [mom_smul, mom_sub, mom_Z, mom_X] <;> ring

lemma step_mem {P n} (h : P ∈ Sp ra n) (o p) : stepP o p P ∈ Sp ra (n + 1) := by
  obtain ⟨a, b⟩ := Sp.step h
  --> a : X * P ∈ Sp ra (n + 1);  b : X * (1 - X) * derivative P ∈ Sp ra (n + 1)
  unfold stepP; split_ifs
  --> h✝ : 4 < o + p  ⊢ (↑ra.q)⁻¹ • (X * (1 - X) * derivative P - ↑p • (X * P)) ∈ Sp ra (n + 1)
  exacts [Submodule.smul_mem _ _ (sub_mem b (Submodule.smul_mem _ _ a)), sub_mem (Sp.mono h (by omega)) a]

def raw (c : ℕ) : ℝ[X] := lin N (fun n => RU c n * (2 * n + ra.q)) (jac ra)
def gl (c : ℕ) : ℝ[X] := (1 - X) ^ 4 * raw c
def gb (b k : ℕ) : ℝ[X] := lin K (CB b k) gl
def trial (h j : ℕ) : ℝ[X] := if j ≤ 4 * h then Numerics.scale h j • lin (count h) (fun k => A (off h + j * rank (blk h) + k)) (gb (blk h)) else 0

def Op (o : ℕ) : ℝ[X] →ₗ[ℝ] ℝ[X] :=
  if o = 0 then .id else if o = 1 then Th ra 0 else if o = 2 then (Th ra 0).comp (Th ra 0) else Vop ra EL

lemma W0_eq (c n) : W0 c n = mom ra (raw c) n := by
  have := ra.q2
  --> this : 2 ≤ ↑ra.q
  have e (i) := mom_jac ra i n
  --> e : ∀ (i : ℕ), mom ra (jac ra i) n = if i = n then (2 * ↑n + ↑ra.q)⁻¹ else 0
  simp only [mom] at e
  --> e : ∀ (i : ℕ), (Lam ra) (jac ra i * jac ra n) = if i = n then (2 * ↑n + ↑ra.q)⁻¹ else 0
  simp [mom, raw, lin_Lam, e, W0, show (2 * n + ra.q : ℝ) ≠ 0 by positivity]

lemma Op_gl {o} (h : o < 3) (c) : Op o (gl c) = stepP o 1 (stepP o 2 (stepP o 3 (stepP o 4 (raw c)))) := by
  have e (o k : ℕ) (h : 4 < o + (k + 1)) (P) : Th ra 0 ((1 - X) ^ (k + 1) * P) = (1 - X) ^ k * stepP o (k + 1) P := by
    rw [Th_van, stepP, if_pos h]; /-> ⊢ (1 - X) ^ k * ((↑ra.q)⁻¹ • (X * (1 - X) * derivative P - (↑k + 1) • (X * P)) + 0 • ((1 - X) * P)) = (1 - X) ^ k * (↑ra.q)⁻¹ • (X * (1 - X) * derivative P - ↑(k + 1) • (X * P)) -/ simp
  have f (o p : ℕ) (h : ¬4 < o + p) (P) : stepP o p P = (1 - X) * P := by rw [stepP, if_neg h]; /-> ⊢ P - X * P = (1 - X) * P -/ ring
  interval_cases o
  --> h : 0 < 3  ⊢ (Op 0) (gl c) = stepP 0 1 (stepP 0 2 (stepP 0 3 (stepP 0 4 (raw c))))
  · show gl c = _
    --> ⊢ gl c = stepP 0 1 (stepP 0 2 (stepP 0 3 (stepP 0 4 (raw c))))
    rw [gl, f 0 1 (by omega), f 0 2 (by omega), f 0 3 (by omega), f 0 4 (by omega)]; /-> ⊢ (1 - X) ^ 4 * raw c = (1 - X) * ((1 - X) * ((1 - X) * ((1 - X) * raw c))) -/ ring
  --> h : 1 < 3  ⊢ (Op 1) (gl c) = stepP 1 1 (stepP 1 2 (stepP 1 3 (stepP 1 4 (raw c))))
  · show Th ra 0 (gl c) = _
    --> ⊢ (Th ra 0) (gl c) = stepP 1 1 (stepP 1 2 (stepP 1 3 (stepP 1 4 (raw c))))
    rw [gl, f 1 1 (by omega), f 1 2 (by omega), f 1 3 (by omega), e 1 3 (by omega)]; /-> ⊢ (1 - X) ^ 3 * stepP 1 (3 + 1) (raw c) = (1 - X) * ((1 - X) * ((1 - X) * stepP 1 4 (raw c))) -/ ring
  --> h : 2 < 3  ⊢ (Op 2) (gl c) = stepP 2 1 (stepP 2 2 (stepP 2 3 (stepP 2 4 (raw c))))
  · show Th ra 0 (Th ra 0 (gl c)) = _
    --> ⊢ (Th ra 0) ((Th ra 0) (gl c)) = stepP 2 1 (stepP 2 2 (stepP 2 3 (stepP 2 4 (raw c))))
    rw [gl, f 2 1 (by omega), f 2 2 (by omega), e 2 3 (by omega), e 2 2 (by omega)]; /-> ⊢ (1 - X) ^ 2 * stepP 2 (2 + 1) (stepP 2 (3 + 1) (raw c)) = (1 - X) * ((1 - X) * stepP 2 3 (stepP 2 4 (raw c))) -/ ring

lemma W4_eq {o} (h : o < 3) (c n) : W4 o c n = mom ra (Op o (gl c)) n := by
  have a (n) : W1 o c n = mom ra (stepP o 4 (raw c)) n := by simp only [W1, W0_eq, step_eq]
  have b (n) : W2 o c n = mom ra (stepP o 3 (stepP o 4 (raw c))) n := by simp only [W2, a, step_eq]
  have d (n) : W3 o c n = mom ra (stepP o 2 (stepP o 3 (stepP o 4 (raw c)))) n := by simp only [W3, b, step_eq]
  simp only [W4, d, step_eq, Op_gl h]

lemma Op_zero (P) : Op 0 P = P := rfl
lemma W40 (c n) : W4 0 c n = mom ra (gl c) n := W4_eq (by omega) c n

lemma Op_mem3 {o} (h : o < 3) (c) : Op o (gl c) ∈ Sp ra (N + 4) := by
  rw [Op_gl h]
  --> ⊢ stepP o 1 (stepP o 2 (stepP o 3 (stepP o 4 (raw c)))) ∈ Sp ra (N + 4)
  exact step_mem (step_mem (step_mem (step_mem (sum_mem fun n hn => Submodule.smul_mem _ _ (jac_mem ra (mem_range.1 hn))) _ _) _ _) _ _) _ _

lemma SP_eq (P) {p n} (h : n + p < M + 2 * ra.q) : ∑ d ∈ range (2 * p + 1), SP p n d * mom ra P (n + d - p) = mom ra (X ^ p * P) n := by
  induction p generalizing n with
  --> h : n + 0 < M + 2 * ra.q
  --> ⊢ ∑ d ∈ range (2 * 0 + 1), SP 0 n d * mom ra P (n + d - 0) = mom ra (X ^ 0 * P) n
  | zero => simp only [mul_zero, zero_add, Finset.sum_range_one]; rw [SP]; /-> ⊢ (if 0 = 0 then 1 else if M + 2 * Numerics.q ≤ n + 0 then 0 else ((if 0 + 1 < 2 * 0 then Numerics.dn n * SP (0 - 1) (n - 1) 0 else 0) + if 1 ≤ 0 ∧ 0 < 2 * 0 then (1 - Numerics.up n - Numerics.dn n) * SP (0 - 1) n (0 - 1) else 0) + if 2 ≤ 0 ∧ 0 ≤ 2 * 0 then Numerics.up n * SP (0 - 1) (n + 1) (0 - 2) else 0) * mom ra P (n + 0 - 0) = mom ra (X ^ 0 * P) n -/ simp
  | succ p ih =>
    --> ih : ∀ {n : ℕ}, n + p < M + 2 * ra.q → ∑ d ∈ range (2 * p + 1), SP p n d * mom ra P (n + d - p) = mom ra (X ^ p * P) n
    --> h : n + (p + 1) < M + 2 * ra.q
    --> ⊢ ∑ d ∈ range (2 * (p + 1) + 1), SP (p + 1) n d * mom ra P (n + d - (p + 1)) = mom ra (X ^ (p + 1) * P) n
    have e (d) := Numerics.SP.eq_def (p + 1) n d
    --> e : ∀ (d : ℕ), SP (p + 1) n d = if p + 1 = 0 then 1 else if M + 2 * Numerics.q ≤ n + (p + 1) then 0 else ((if d + 1 < 2 * (p + 1) then Numerics.dn n * SP (p + 1 - 1) (n - 1) d else 0) + if 1 ≤ d ∧ d < 2 * (p + 1) then (1 - Numerics.up n - Numerics.dn n) * SP (p + 1 - 1) n (d - 1) else 0) + if 2 ≤ d ∧ d ≤ 2 * (p + 1) then Numerics.up n * SP (p + 1 - 1) (n + 1) (d - 2) else 0
    simp only [Nat.add_one_ne_zero, if_false, q_eq, h.not_ge, Nat.add_sub_cancel, up_eq, dn_eq] at e
    --> e : ∀ (d : ℕ), SP (p + 1) n d = ((if d + 1 < 2 * (p + 1) then dn ra n * SP p (n - 1) d else 0) + if 1 ≤ d ∧ d < 2 * (p + 1) then (1 - up ra n - dn ra n) * SP p n (d - 1) else 0) + if 2 ≤ d ∧ d ≤ 2 * (p + 1) then up ra n * SP p (n + 1) (d - 2) else 0
    rw [pow_succ', mul_assoc, mom_X, show ∀ a b c : ℝ, a + up ra n * (b - a) + dn ra n * (c - a) =
      dn ra n * c + (1 - up ra n - dn ra n) * a + up ra n * b by intros; ring, ← ih (by omega), ← ih (by omega), ← ih (by omega)]
    --> ⊢ … = dn ra n * ∑ d ∈ range (2 * p + 1), SP p (n - 1) d * mom ra P (n - 1 + d - p) + (1 - up ra n - dn ra n) * ∑ d ∈ range (2 * p + 1), SP p n d * mom ra P (n + d - p) + up ra n * ∑ d ∈ range (2 * p + 1), SP p (n + 1) d * mom ra P (n + 1 + d - p)
    simp only [e, add_mul _ _ (mom _ _ _), Finset.sum_add_distrib, Finset.mul_sum, show 2 * (p + 1) + 1 = 2 * p + 1 + 1 + 1 by ring]
    refine congrArg₂ _ (congrArg₂ _ ?_ ?_) ?_
    --> ⊢ ∑ x ∈ range (2 * p + 1 + 1 + 1), (if x + 1 < 2 * (p + 1) then dn ra n * SP p (n - 1) x else 0) * mom ra P (n + x - (p + 1)) = ∑ i ∈ range (2 * p + 1), dn ra n * (SP p (n - 1) i * mom ra P (n - 1 + i - p))
    · rw [sum_range_succ, sum_range_succ, if_neg (by omega), if_neg (by omega)]
      --> ⊢ ∑ x ∈ range (2 * p + 1), … + 0 * mom ra P (n + (2 * p + 1) - (p + 1)) + 0 * mom ra P (n + (2 * p + 2) - (p + 1)) = …
      simp only [zero_mul, add_zero]
      --> ⊢ ∑ x ∈ range (2 * p + 1), (if x + 1 < 2 * (p + 1) then dn ra n * SP p (n - 1) x else 0) * mom ra P (n + x - (p + 1)) = ∑ i ∈ range (2 * p + 1), dn ra n * (SP p (n - 1) i * mom ra P (n - 1 + i - p))
      refine sum_congr rfl fun d hd => ?_
      --> d : ℕ;  hd : d ∈ range (2 * p + 1)
      --> ⊢ (if d + 1 < 2 * (p + 1) then dn ra n * SP p (n - 1) d else 0) * mom ra P (n + d - (p + 1)) = dn ra n * (SP p (n - 1) d * mom ra P (n - 1 + d - p))
      rw [mem_range] at hd; rw [if_pos (by omega), mul_assoc]
      --> hd : d < 2 * p + 1  ⊢ dn ra n * (SP p (n - 1) d * mom ra P (n + d - (p + 1))) = …
      rcases n with _ | n; /-> h : 0 + (p + 1) < M + 2 * ra.q;  e : ∀ (d : ℕ), SP (p + 1) 0 d = ((if d + 1 < 2 * (p + 1) then dn ra 0 * SP p (0 - 1) d else 0) + if 1 ≤ d ∧ d < 2 * (p + 1) then (1 - up ra 0 - dn ra 0) * SP p 0 (d - 1) else 0) + if 2 ≤ d ∧ d ≤ 2 * (p + 1) then up ra 0 * SP p (0 + 1) (d - 2) else 0  ⊢ dn ra 0 * (SP p (0 - 1) d * mom ra P (0 + d - (p + 1))) = dn ra 0 * (SP p (0 - 1) d * mom ra P (0 - 1 + d - p)) -/ simp [dn]
      --> h : n + 1 + (p + 1) < M + 2 * ra.q
      --> e : ∀ (d : ℕ), SP (p + 1) (n + 1) d = ((if d + 1 < 2 * (p + 1) then dn ra (n + 1) * SP p (n + 1 - 1) d else 0) + if 1 ≤ d ∧ d < 2 * (p + 1) then (1 - up ra (n + 1) - dn ra (n + 1)) * SP p (n + 1) (d - 1) else 0) + if 2 ≤ d ∧ d ≤ 2 * (p + 1) then up ra (n + 1) * SP p (n + 1 + 1) (d - 2) else 0
      --> ⊢ dn ra (n + 1) * (SP p (n + 1 - 1) d * mom ra P (n + 1 + d - (p + 1))) = dn ra (n + 1) * (SP p (n + 1 - 1) d * mom ra P (n + 1 - 1 + d - p))
      congr 3; /-> ⊢ n + 1 + d - (p + 1) = n + 1 - 1 + d - p -/ omega
    --> ⊢ ∑ x ∈ range (2 * p + 1 + 1 + 1), (if 1 ≤ x ∧ x < 2 * (p + 1) then (1 - up ra n - dn ra n) * SP p n (x - 1) else 0) * mom ra P (n + x - (p + 1)) = ∑ i ∈ range (2 * p + 1), (1 - up ra n - dn ra n) * (SP p n i * mom ra P (n + i - p))
    · rw [sum_range_succ, Finset.sum_range_succ', if_neg (by omega), if_neg (by omega)]
      --> ⊢ ∑ k ∈ range (2 * p + 1), (if 1 ≤ k + 1 ∧ k + 1 < 2 * (p + 1) then (1 - up ra n - dn ra n) * SP p n (k + 1 - 1) else 0) * mom ra P (n + (k + 1) - (p + 1)) + 0 * mom ra P (n + 0 - (p + 1)) + 0 * mom ra P (n + (2 * p + 2) - (p + 1)) = …
      simp only [zero_mul, add_zero]
      --> ⊢ ∑ k ∈ range (2 * p + 1), (if 1 ≤ k + 1 ∧ k + 1 < 2 * (p + 1) then (1 - up ra n - dn ra n) * SP p n (k + 1 - 1) else 0) * mom ra P (n + (k + 1) - (p + 1)) = ∑ i ∈ range (2 * p + 1), (1 - up ra n - dn ra n) * (SP p n i * mom ra P (n + i - p))
      refine sum_congr rfl fun d hd => ?_
      --> d : ℕ;  hd : d ∈ range (2 * p + 1)
      --> ⊢ (if 1 ≤ d + 1 ∧ d + 1 < 2 * (p + 1) then (1 - up ra n - dn ra n) * SP p n (d + 1 - 1) else 0) * mom ra P (n + (d + 1) - (p + 1)) = (1 - up ra n - dn ra n) * (SP p n d * mom ra P (n + d - p))
      rw [mem_range] at hd; rw [if_pos (by omega), mul_assoc, Nat.add_sub_cancel]; congr 3; /-> hd : d < 2 * p + 1  ⊢ n + (d + 1) - (p + 1) = n + d - p -/ omega
    --> ⊢ ∑ x ∈ range (2 * p + 1 + 1 + 1), (if 2 ≤ x ∧ x ≤ 2 * (p + 1) then up ra n * SP p (n + 1) (x - 2) else 0) * mom ra P (n + x - (p + 1)) = ∑ i ∈ range (2 * p + 1), up ra n * (SP p (n + 1) i * mom ra P (n + 1 + i - p))
    · rw [Finset.sum_range_succ', Finset.sum_range_succ', if_neg (by omega), if_neg (by omega)]
      --> ⊢ ∑ k ∈ range (2 * p + 1), (if 2 ≤ k + 1 + 1 ∧ k + 1 + 1 ≤ 2 * (p + 1) then up ra n * SP p (n + 1) (k + 1 + 1 - 2) else 0) * mom ra P (n + (k + 1 + 1) - (p + 1)) + 0 * mom ra P (n + (0 + 1) - (p + 1)) + 0 * mom ra P (n + 0 - (p + 1)) = …
      simp only [zero_mul, add_zero]
      --> ⊢ ∑ k ∈ range (2 * p + 1), (if 2 ≤ k + 1 + 1 ∧ k + 1 + 1 ≤ 2 * (p + 1) then up ra n * SP p (n + 1) (k + 1 + 1 - 2) else 0) * mom ra P (n + (k + 1 + 1) - (p + 1)) = ∑ i ∈ range (2 * p + 1), up ra n * (SP p (n + 1) i * mom ra P (n + 1 + i - p))
      refine sum_congr rfl fun d hd => ?_
      --> d : ℕ;  hd : d ∈ range (2 * p + 1)
      --> ⊢ (if 2 ≤ d + 1 + 1 ∧ d + 1 + 1 ≤ 2 * (p + 1) then up ra n * SP p (n + 1) (d + 1 + 1 - 2) else 0) * mom ra P (n + (d + 1 + 1) - (p + 1)) = up ra n * (SP p (n + 1) d * mom ra P (n + 1 + d - p))
      rw [mem_range] at hd; rw [if_pos (by omega), mul_assoc, show d + 1 + 1 - 2 = d by omega]; congr 3; /-> hd : d < 2 * p + 1  ⊢ n + (d + 1 + 1) - (p + 1) = n + 1 + d - p -/ omega

lemma Op3 (P) : Op 3 P = -ra.R • (X ^ ra.q * P + (EL * ra.R) • (X ^ (2 * ra.q) * P)) :=
  Polynomial.funext fun x => by simp [Op, Vop, Rm_apply]; /-> ⊢ -(ra.R * (x ^ ra.q * eval x P)) - EL * (ra.R * (ra.R * (x ^ ra.q * (x ^ ra.q * eval x P)))) = -(ra.R * (x ^ ra.q * eval x P)) + -(ra.R * (EL * ra.R * (x ^ (2 * ra.q) * eval x P))) -/ ring

lemma M_eq : M = N + 4 + 2 * ra.q := rfl

lemma Op_mem {o} (h : o < 4) (c) : Op o (gl c) ∈ Sp ra M := by
  rw [M_eq]
  --> ⊢ (Op o) (gl c) ∈ Sp ra (N + 4 + 2 * ra.q)
  obtain l | rfl : o < 3 ∨ o = 3 := by omega
  · exact Sp.mono (Op_mem3 l c) (by omega)
  --> ⊢ (Op 3) (gl c) ∈ Sp ra (N + 4 + 2 * ra.q)
  · have : gl c ∈ _ := Op_mem3 (o := 0) (by omega) c
    --> this : gl c ∈ Sp ra (N + 4)
    rw [Op3]; /-> ⊢ -ra.R • (X ^ ra.q * gl c + (EL * ra.R) • (X ^ (2 * ra.q) * gl c)) ∈ Sp ra (N + 4 + 2 * ra.q) -/ exact Submodule.smul_mem _ _ (add_mem (Sp.mono (Sp.pow this _) (by omega)) (Submodule.smul_mem _ _ (Sp.pow this _)))

lemma XG_eq {o n} (h : o < 4) (c) (hn : n ∈ range M) : XG o c n = mom ra (Op o (gl c)) n := by
  rw [mem_range] at hn
  --> hn : n < M
  obtain l | rfl : o < 3 ∨ o = 3 := by omega
  · rw [XG, if_pos l, W4_eq l]
  --> ⊢ XG 3 c n = mom ra ((Op 3) (gl c)) n
  · simp only [XG, lt_irrefl, if_false, W40, q_eq, R_eq, Op3, mom_smul, mom_add]
    --> ⊢ -ra.R * (∑ d ∈ range (2 * ra.q + 1), SP ra.q n d * mom ra (gl c) (n + d - ra.q) + EL * ra.R * ∑ d ∈ range (2 * (2 * ra.q) + 1), SP (2 * ra.q) n d * mom ra (gl c) (n + d - 2 * ra.q)) = -ra.R * (mom ra (X ^ ra.q * gl c) n + EL * ra.R * mom ra (X ^ (2 * ra.q) * gl c) n)
    rw [SP_eq _ (by omega), SP_eq _ (by omega)]

lemma PH_eq {o i c} (h : o < 4) (le : c ≤ i) : Numerics.PH o i c = Lam ra (Op o (gl c) * gl i) := by
  rw [parseval (Op_mem h c), Numerics.PH, if_pos le]
  --> ⊢ ∑ n ∈ range M, XG o c n * Numerics.GW i n = ∑ n ∈ range M, mom ra ((Op o) (gl c)) n * ((2 * ↑n + ↑ra.q) * mom ra (gl i) n)
  exact sum_congr rfl fun n hn => by rw [XG_eq h c hn, Numerics.GW, XG_eq (by omega) i hn, Op_zero, q_eq]

lemma Th_adj (ρ) (P Q : ℝ[X]) (z : (P * Q).eval 1 = 0) : Lam ρ (Th ρ 0 P * Q) + Lam ρ (Th ρ 0 Q * P) + Lam ρ (P * Q) = 0 := by
  have := ρ.q2
  --> this : 2 ≤ ↑ρ.q
  have e := congrArg ((ρ.q : ℝ)⁻¹ • ·) (Lam_ibp ρ (P * Q))
  --> e : (↑ρ.q)⁻¹ • (Lam ρ) (X * derivative (P * Q) + ↑ρ.q • (P * Q)) = (↑ρ.q)⁻¹ • eval 1 (P * Q)
  simp only [z, smul_zero, ← map_smul] at e
  --> e : (Lam ρ) ((↑ρ.q)⁻¹ • (X * derivative (P * Q) + ↑ρ.q • (P * Q))) = 0
  rw [← map_add, ← map_add]
  --> ⊢ (Lam ρ) ((Th ρ 0) P * Q + (Th ρ 0) Q * P + P * Q) = 0
  exact Eq.trans (congrArg _ (Polynomial.funext fun x => by simp [Th_apply]; field_simp)) e

lemma PG_eq {o} (h : o < 4) (i c) : PG o i c = Lam ra (Op o (gl c) * gl i) := by
  by_cases l : c ≤ i
  --> l : c ≤ i
  · rw [PG, if_pos l, PH_eq h l]
  --> l : ¬c ≤ i
  have e (o) (h : o < 4) := PH_eq h (not_le.1 l).le
  --> e : ∀ o < 4, Numerics.PH o c i = (Lam ra) ((Op o) (gl i) * gl c)
  have z (c) : (gl c).eval 1 = 0 := by simp [gl]
  rw [PG, if_neg l, e o h, e 0 (by omega), e 1 (by omega), e 2 (by omega)]
  --> ⊢ (if o = 1 then -(Lam ra) ((Op 1) (gl i) * gl c) - (Lam ra) ((Op 0) (gl i) * gl c) else if o = 2 then (Lam ra) ((Op 2) (gl i) * gl c) + 2 * (Lam ra) ((Op 1) (gl i) * gl c) + (Lam ra) ((Op 0) (gl i) * gl c) else (Lam ra) ((Op o) (gl i) * gl c)) = (Lam ra) ((Op o) (gl c) * gl i)
  have zc := z c; have zi := z i
  --> zc : eval 1 (gl c) = 0;  zi : eval 1 (gl i) = 0
  clear e z
  generalize gl c = P at *; generalize gl i = Q at *
  --> P : ℝ[X];  zc : eval 1 P = 0;  Q : ℝ[X];  zi : eval 1 Q = 0
  --> ⊢ (if o = 1 then -(Lam ra) ((Op 1) Q * P) - (Lam ra) ((Op 0) Q * P) else if o = 2 then (Lam ra) ((Op 2) Q * P) + 2 * (Lam ra) ((Op 1) Q * P) + (Lam ra) ((Op 0) Q * P) else (Lam ra) ((Op o) Q * P)) = (Lam ra) ((Op o) P * Q)
  have o1 (P) : Op 1 P = Th ra 0 P := rfl
  have o2 (P) : Op 2 P = Th ra 0 (Th ra 0 P) := rfl
  have a := Th_adj ra Q P (by simp [zc])
  --> a : (Lam ra) ((Th ra 0) Q * P) + (Lam ra) ((Th ra 0) P * Q) + (Lam ra) (Q * P) = 0
  have b := Th_adj ra (Th ra 0 P) Q (by simp [zi])
  --> b : (Lam ra) ((Th ra 0) ((Th ra 0) P) * Q) + (Lam ra) ((Th ra 0) Q * (Th ra 0) P) + (Lam ra) ((Th ra 0) P * Q) = 0
  have d := Th_adj ra (Th ra 0 Q) P (by simp [zc])
  --> d : (Lam ra) ((Th ra 0) ((Th ra 0) Q) * P) + (Lam ra) ((Th ra 0) P * (Th ra 0) Q) + (Lam ra) ((Th ra 0) Q * P) = 0
  rw [mul_comm (Th ra 0 P) (Th ra 0 Q)] at d
  --> d : (Lam ra) ((Th ra 0) ((Th ra 0) Q) * P) + (Lam ra) ((Th ra 0) Q * (Th ra 0) P) + (Lam ra) ((Th ra 0) Q * P) = 0
  split_ifs with x y
  --> x : o = 1  ⊢ -(Lam ra) ((Op 1) Q * P) - (Lam ra) ((Op 0) Q * P) = (Lam ra) ((Op o) P * Q)
  · simp only [x, o1, Op_zero]; /-> ⊢ -(Lam ra) ((Th ra 0) Q * P) - (Lam ra) (Q * P) = (Lam ra) ((Th ra 0) P * Q) -/ linarith
  --> x : ¬o = 1;  y : o = 2
  --> ⊢ (Lam ra) ((Op 2) Q * P) + 2 * (Lam ra) ((Op 1) Q * P) + (Lam ra) ((Op 0) Q * P) = (Lam ra) ((Op o) P * Q)
  · simp only [y, o1, o2, Op_zero]; /-> ⊢ (Lam ra) ((Th ra 0) ((Th ra 0) Q) * P) + 2 * (Lam ra) ((Th ra 0) Q * P) + (Lam ra) (Q * P) = (Lam ra) ((Th ra 0) ((Th ra 0) P) * Q) -/ linarith
  --> x : ¬o = 1;  y : ¬o = 2  ⊢ (Lam ra) ((Op o) Q * P) = (Lam ra) ((Op o) P * Q)
  obtain rfl | rfl : o = 0 ∨ o = 3 := by omega
  --> ⊢ (Lam ra) ((Op 0) Q * P) = (Lam ra) ((Op 0) P * Q)
  · rw [Op_zero, Op_zero, mul_comm]
  --> ⊢ (Lam ra) ((Op 3) Q * P) = (Lam ra) ((Op 3) P * Q)
  · refine congrArg _ ?_; simp only [Op3, smul_eq_C_mul]; /-> ⊢ C (-ra.R) * (X ^ ra.q * Q + C (EL * ra.R) * (X ^ (2 * ra.q) * Q)) * P = C (-ra.R) * (X ^ ra.q * P + C (EL * ra.R) * (X ^ (2 * ra.q) * P)) * Q -/ ring

lemma rep_G {o} (h : o < 4) (c) : Rep ra gl K (Op o (gl c)) (PG o · c) (EG o c) := by
  refine ⟨fun i _ => (PG_eq h i c).symm, le_of_eq (congrArg Real.sqrt ?_)⟩
  --> ⊢ (Lam ra) (((Op o) (gl c) - lin K (fun x => PG o x c) gl) * ((Op o) (gl c) - lin K (fun x => PG o x c) gl)) = ∑ n ∈ range M, XG o c n * ((2 * ↑n + ↑Numerics.q) * XG o c n) + ∑ i ∈ range K, PG o i c * (∑ k ∈ range K, PG o k c * PG 0 i k - 2 * PG o i c)
  rw [sum_congr rfl fun n hn => by rw [XG_eq h c hn, q_eq], ← parseval (Op_mem h c)]
  --> ⊢ … = (Lam ra) ((Op o) (gl c) * (Op o) (gl c)) + …
  simp only [PG_eq (o := 0) (by omega), Op_zero, ← lin_Lam]
  --> ⊢ … = … + ∑ x ∈ range K, PG o x c * ((Lam ra) (lin K (fun x => PG o x c) gl * gl x) - 2 * PG o x c)
  simp only [mul_sub (PG _ _ _), Finset.sum_sub_distrib, mul_left_comm _ (2 : ℝ), ← Finset.mul_sum, ← Lam_lin]
  --> ⊢ … = … + ((Lam ra) (lin K (fun x => PG o x c) gl * lin K (fun x => PG o x c) gl) - 2 * ∑ i ∈ range K, PG o i c * PG o i c)
  have : ∑ i ∈ range K, PG o i c * PG o i c = Lam ra (Op o (gl c) * lin K (PG o · c) gl) := by simp only [Lam_lin, PG_eq h]
  rw [this]; simp only [mul_sub, sub_mul, map_sub, mul_comm (lin _ _ _) (Op o _)]; /-> ⊢ … - (Lam ra) ((Op o) (gl c) * lin K (fun x => PG o x c) gl) - ((Lam ra) ((Op o) (gl c) * lin K (fun x => PG o x c) gl) - …) = (Lam ra) ((Op o) (gl c) * (Op o) (gl c)) + ((Lam ra) (lin K (fun x => PG o x c) gl * lin K (fun x => PG o x c) gl) - 2 * (Lam ra) ((Op o) (gl c) * lin K (fun x => PG o x c) gl)) -/ ring

lemma rep_Y {o b k} (h : o < 4) (hk : k < rank b) : Rep ra gl K (Op o (gb b k)) (PY b o k) (EY b o k) :=
  (Rep.comb (m := K) (fun c _ => rep_G h c) (CB b k)).cast (map_lin _ _).symm (fun i _ => by rw [PY, if_pos hk]) (by rw [EY, if_pos hk])

lemma frame_G (F : Facts) : Frame ra gl K := frame_of (G := fun i k => PG 0 k i) (fun i _ k _ => (PG_eq (o := 0) (by omega) k i).symm) F.1

lemma rep_B (F : Facts) {o b k} (h : o < 4) (hk : k < rank b) : Rep ra (gb b) (rank b) (Op o (gb b k)) (PB b o k) (EB b o k) := by
  refine ⟨fun i hi => by rw [PB, if_pos ⟨hk, hi⟩]; exact (rep_Y h hk).dot _, ?_⟩
  --> ⊢ nrm ra ((Op o) (gb b k) - lin (rank b) (PB b o k) (gb b)) ≤ EB b o k
  rw [EB, if_pos hk, show lin _ _ (gb b) = _ from lin_lin _ _ _]; /-> ⊢ nrm ra ((Op o) (gb b k) - lin K (fun c => ∑ k_1 ∈ range (rank b), PB b o k k_1 * CB b k_1 c) gl) ≤ EY b o k + √(1.01 * ∑ c ∈ range K, (PY b o k c - ∑ i ∈ range (rank b), PB b o k i * CB b i c) ^ 2) -/ exact (rep_Y h hk).rest (frame_G F) _

def out (h : ℕ) : ℕ → ℝ[X] := if own h = 1 then gb (blk h) else gl

lemma frame_out (F : Facts) {h} (l : h < H + 2) : Frame ra (out h) (outs h) := by
  unfold out outs; split_ifs
  --> h✝ : own h = 1  ⊢ Frame ra (gb (blk h)) (rank (blk h))
  · exact frame_of (G := PB (blk h) 0) (fun i hi => (rep_B F (o := 0) (by omega) hi).co) (F.2.1 _ (F.2.2.1 h l))
  --> h✝ : ¬own h = 1  ⊢ Frame ra gl K
  · exact frame_G F

def Src (h t : ℕ) : ℝ[X] →ₗ[ℝ] ℝ[X] := if t < 3 then Xop ra t (2 * (h + t - 1 : ℕ)) else Vop ra EL

lemma rep_L (F : Facts) {h t k} (hk : k < count (src h t)) :
    Rep ra (out h) (outs h) (Src h t (gb (blk (src h t)) k)) (PL h t k) (EE h t k) := by
  replace hk : k < rank (blk (src h t)) := by unfold count at hk; /-> hk : k < if src h t < H then rank (blk (src h t)) else 0 -/ split_ifs at hk <;> omega
  have e (P) : lin 4 (mixing h t) (fun o => Op o P) = Src h t P := by
    by_cases l : t < 3
    --> l : t < 3
    · simp only [Src, if_pos l, Xop, LinearMap.comp_apply]; rw [Th_Th]
      --> ⊢ … = (sa t (2 * ↑(h + t - 1)) * sb t (2 * ↑(h + t - 1))) • P + (sa t (2 * ↑(h + t - 1)) + sb t (2 * ↑(h + t - 1))) • (Th ra 0) P + (Th ra 0) ((Th ra 0) P)
      simp [lin, sum_range_succ, Op, mixing, l, sa, sb, -ite_smul, -ite_mul, -mul_ite]
    --> l : ¬t < 3
    · simp [Src, lin, sum_range_succ, Op, mixing, l]
  unfold out outs EE; split_ifs with o
  --> o : own h = 1
  --> ⊢ Rep ra (gb (blk h)) (rank (blk h)) ((Src h t) (gb (blk (src h t)) k)) (PL h t k) (∑ x ∈ range 4, |mixing h t x| * EB (blk h) x k)
  · have b : blk (src h t) = blk h := by
      simp [own] at o; unfold src; split_ifs with l; swap; /-> o : blk (h - 1) = blk h ∧ blk (h + 1) = blk h;  l : ¬t < 3  ⊢ blk h = blk h -/ rfl
      --> o : blk (h - 1) = blk h ∧ blk (h + 1) = blk h;  l : t < 3  ⊢ blk (h + t - 1) = blk h
      interval_cases t; /-> hk : k < rank (blk (src h 0));  e : ∀ (P : ℝ[X]), (lin 4 (mixing h 0) fun o => (Op o) P) = (Src h 0) P;  l : 0 < 3  ⊢ blk (h + 0 - 1) = blk h -/ exacts [o.1, rfl, o.2]
    rw [b] at hk ⊢
    --> hk : k < rank (blk h)  ⊢ Rep ra (gb (blk h)) (rank (blk h)) ((Src h t) (gb (blk h) k)) (PL h t k) …
    exact (Rep.comb (fun o l => rep_B F l hk) _).cast (e _) (fun i _ => by simp [PL, o]) rfl
  --> o : ¬own h = 1
  --> ⊢ Rep ra gl K ((Src h t) (gb (blk (src h t)) k)) (PL h t k) (∑ x ∈ range 4, |mixing h t x| * EY (blk (src h t)) x k)
  · exact (Rep.comb (fun o l => rep_Y l hk) _).cast (e _) (fun i _ => by simp [PL, o]) rfl

lemma level_spec (F : Facts) {h} (l : h < H + 1) :
    wgt h * ∑ j ∈ range (4 * h + 1), Lam ra (res ra par EL trial h j * res ra par EL trial h j) ≤ Numerics.budget h ∧
    ∑ j ∈ range (4 * h + 1), Lam ra (trial h j * res ra par EL trial h j) = Numerics.level h := by
  have lt := F.2.2.2.1 h l
  --> lt : Numerics.level h < 1000
  have eq := Numerics.level.eq_def h
  extract_lets P e U Ue T y w square at eq
  --> P : ℕ → ℕ → ℕ → ℝ;  e : ℕ → ℕ → ℝ;  U : ℕ → ℕ → ℕ → ℝ;  Ue : ℕ → ℕ → ℝ;  T : ℕ → ℕ → ℕ → ℝ
  --> y w : ℕ → ℕ → ℝ;  square : ℝ
  --> eq : Numerics.level h = if square < Numerics.budget h then ∑ j ∈ range (4 * h + 1), Numerics.scale h j * ∑ i ∈ range (outs h), w j i * y j i else 1000
  have rU (t j) : Rep ra (out h) (outs h) (Src h t (trial (src h t) j)) (U t · j) (Ue t j) := by
    simp only [trial, U, Ue]; split_ifs
    --> h✝ : j ≤ 4 * src h t  ⊢ (long)
    · rw [map_smul, map_lin]; exact Rep.smul (Rep.comb (fun k hk => by simpa only [P, e, if_pos hk] using rep_L F hk) _) _
    --> h✝ : ¬j ≤ 4 * src h t  ⊢ Rep ra (out h) (outs h) ((Src h t) 0) (fun x => 0) 0
    · rw [map_zero]; /-> ⊢ Rep ra (out h) (outs h) 0 (fun x => 0) 0 -/ exact Rep.zero
  have rR (j) : Rep ra (out h) (outs h) (res ra par EL trial h j) (y j) _ :=
    ((rU 3 j).add (Rep.sum (m := 3) fun t _ => Rep.comb (m := 5) (fun d _ => rU t (j + 2 * t - d)) (T j t))).cast
      (congrArg₂ _ (by simp [Src, src]) (sum_congr rfl fun t ht => by simp only [lin, T, Src, src, if_pos (mem_range.1 ht), add_sub_cancel_right, TT_eq]))
      (fun _ _ => rfl) rfl
  --> rR : ∀ (j : ℕ), Rep ra (out h) (outs h) (res ra par EL trial h j) (y j) (Ue 3 j + ∑ k ∈ range 3, ∑ k_1 ∈ range 5, |T j k k_1| * Ue k (j + 2 * k - k_1))
  have s : square < Numerics.budget h := by_contra fun n => by rw [if_neg n] at eq; /-> eq : Numerics.level h = 1000;  n : ¬square < Numerics.budget h  ⊢ False -/ linarith
  rw [eq, if_pos s]
  --> ⊢ … ∧ … = ∑ j ∈ range (4 * h + 1), Numerics.scale h j * ∑ i ∈ range (outs h), w j i * y j i
  constructor
  --> ⊢ wgt h * ∑ j ∈ range (4 * h + 1), (Lam ra) (res ra par EL trial h j * res ra par EL trial h j) ≤ Numerics.budget h
  · exact le_trans (mul_le_mul_of_nonneg_left (Finset.sum_le_sum fun j _ => (rR j).square (frame_out F (by omega)))
      (by unfold wgt; positivity)) s.le
  --> ⊢ ∑ j ∈ range (4 * h + 1), (Lam ra) (trial h j * res ra par EL trial h j) = ∑ j ∈ range (4 * h + 1), Numerics.scale h j * ∑ i ∈ range (outs h), w j i * y j i
  refine sum_congr rfl fun j hj => ?_
  --> j : ℕ;  hj : j ∈ range (4 * h + 1)
  --> ⊢ (Lam ra) (trial h j * res ra par EL trial h j) = Numerics.scale h j * ∑ i ∈ range (outs h), w j i * y j i
  rw [← (rR j).dot, mul_comm, trial, if_pos (by rw [mem_range] at hj; omega), mul_smul_comm, map_smul, smul_eq_mul]
  --> ⊢ Numerics.scale h j * (Lam ra) (res ra par EL trial h j * lin (count h) (fun k => A (off h + j * rank (blk h) + k)) (gb (blk h))) = Numerics.scale h j * (Lam ra) (res ra par EL trial h j * lin (outs h) (w j) (out h))
  suffices lin (count h) (fun k => A (off h + j * rank (blk h) + k)) (gb (blk h)) = lin (outs h) (w j) (out h) by rw [this]
  simp only [w, out, outs]
  --> ⊢ … = lin (if own h = 1 then rank (blk h) else K) (fun i => if own h = 1 then if h < H then A (off h + j * rank (blk h) + i) else 0 else ∑ k ∈ range (count h), A (off h + j * rank (blk h) + k) * CB (blk h) k i) (if own h = 1 then gb (blk h) else gl)
  split_ifs with o c
  --> o : own h = 1;  c : h < H
  --> ⊢ … = lin (rank (blk h)) (fun k => A (off h + j * rank (blk h) + k)) (gb (blk h))
  · rw [count, if_pos c]
  --> o : own h = 1;  c : ¬h < H  ⊢ … = lin (rank (blk h)) (fun i => 0) (gb (blk h))
  · simp [count, c, lin]
  --> o : ¬own h = 1  ⊢ … = lin K (fun i => …) gl
  · exact lin_lin _ _ _

lemma snorm_eq : Numerics.snorm = Lam ra (Rm ra (trial 0 0) * Rm ra (trial 0 0)) := by
  have t : trial 0 0 = lin K Numerics.swave gl := by
    simp only [trial, zero_le, if_true, zero_mul, add_zero]
    --> ⊢ Numerics.scale 0 0 • lin (count 0) (fun k => A (off 0 + k)) (gb (blk 0)) = lin K Numerics.swave gl
    rw [show lin _ _ (gb _) = _ from lin_lin _ _ _]; /-> ⊢ Numerics.scale 0 0 • lin K (fun c => ∑ k ∈ range (count 0), A (off 0 + k) * CB (blk 0) k c) gl = lin K Numerics.swave gl -/ simp only [lin, Finset.smul_sum, Numerics.swave, mul_smul]
  have m (n) : Numerics.smom n = mom ra (trial 0 0) n := by simp only [t, Numerics.smom, W40, mom, lin_Lam]
  have s : trial 0 0 ∈ Sp ra (N + 4) := t ▸ sum_mem fun c _ => Submodule.smul_mem _ _ (Op_mem3 (o := 0) (by omega) c)
  simp only [Numerics.snorm, m, q_eq, R_eq]
  --> ⊢ ra.R * ra.R * ∑ x ∈ range M, (∑ d ∈ range (2 * (2 * ra.q) + 1), SP (2 * ra.q) x d * mom ra (trial 0 0) (x + d - 2 * ra.q)) * ((2 * ↑x + ↑ra.q) * mom ra (trial 0 0) x) = …
  rw [sum_congr rfl fun n hn => by rw [SP_eq _ (by rw [mem_range] at hn; omega)], M_eq, ← parseval (Sp.pow s _), ← smul_eq_mul, ← map_smul]
  --> ⊢ (Lam ra) ((ra.R * ra.R) • (X ^ (2 * ra.q) * trial 0 0 * trial 0 0)) = …
  congr 1; /-> ⊢ (ra.R * ra.R) • (X ^ (2 * ra.q) * trial 0 0 * trial 0 0) = (Rm ra) (trial 0 0) * (Rm ra) (trial 0 0) -/ exact Polynomial.funext fun x => by simp [Rm_apply]; /-> x : ℝ  ⊢ ra.R * ra.R * (x ^ (2 * ra.q) * eval x (trial 0 0) * eval x (trial 0 0)) = ra.R * (ra.R * (x ^ ra.q * eval x (trial 0 0) * (x ^ ra.q * eval x (trial 0 0)))) -/ ring

theorem bounds (F : Facts) (s : Slack par EU Numerics.sigma) (le : EL ≤ EU) :
    (∀ ψ, Reg 2 0 ψ → 0 ≤ B par EL ψ ψ) ∧ (par = phys → ¬Claim EU) := by
  have e : ∑ p ∈ idx H, Lam ra (trial p.1 p.2 * res ra par EL trial p.1 p.2) = Numerics.energy := by
    rw [idx, Finset.sum_sigma]; /-> ⊢ ∑ a ∈ range (H + 1), ∑ s ∈ range (4 * a + 1), (Lam ra) (trial ⟨a, s⟩.fst ⟨a, s⟩.snd * res ra par EL trial ⟨a, s⟩.fst ⟨a, s⟩.snd) = Numerics.energy -/ exact sum_congr rfl fun h l => (level_spec F (mem_range.1 l)).2
  refine analytic ra H (f := trial) s le (fun h j => ?_) (fun h j l => by simp [trial, count, l.not_gt, lin]) ?_ ?_
  --> h j : ℕ  ⊢ trial h j ∈ Van 4
  · unfold trial; split_ifs
    --> h✝ : j ≤ 4 * h
    --> ⊢ Numerics.scale h j • lin (count h) (fun k => A (off h + j * rank (blk h) + k)) (gb (blk h)) ∈ Van 4
    · exact Submodule.smul_mem _ _ <| lin_mem fun _ => lin_mem (g := gl) fun c => show gl c ∈ Van 4 from ⟨raw c, rfl⟩
    --> h✝ : ¬j ≤ 4 * h  ⊢ 0 ∈ Van 4
    · exact zero_mem _
  --> ⊢ ∑ p ∈ idx H, wgt p.fst * (Lam ra) (res ra par EL trial p.fst p.snd * res ra par EL trial p.fst p.snd) ≤ Numerics.sigma * ∑ p ∈ idx H, (Lam ra) (trial p.fst p.snd * res ra par EL trial p.fst p.snd)
  · rw [e, idx, Finset.sum_sigma]
    --> ⊢ ∑ a ∈ range (H + 1), ∑ s ∈ range (4 * a + 1), wgt ⟨a, s⟩.fst * (Lam ra) (res ra par EL trial ⟨a, s⟩.fst ⟨a, s⟩.snd * res ra par EL trial ⟨a, s⟩.fst ⟨a, s⟩.snd) ≤ Numerics.sigma * Numerics.energy
    exact le_trans (Finset.sum_le_sum fun h l => by simpa only [Finset.mul_sum] using (level_spec F (mem_range.1 l)).1) F.2.2.2.2.1.le
  --> ⊢ ∑ p ∈ idx H, (Lam ra) (trial p.fst p.snd * res ra par EL trial p.fst p.snd) < (EU - EL) * (Lam ra) ((Rm ra) (trial 0 0) * (Rm ra) (trial 0 0))
  · rw [e, ← snorm_eq]; /-> ⊢ Numerics.energy < (EU - EL) * Numerics.snorm -/ exact F.2.2.2.2.2.1

end Hole
end

set_option exponentiation.threshold 2000
lemma Hole.slack : Hole.Slack Hole.par Numerics.EU Numerics.sigma := by
  constructor <;> norm_num [Hole.par, Hole.phys, gamma2, gamma3, Numerics.g1, Numerics.g2, Numerics.g3, Numerics.EL, Numerics.EU, Numerics.sigma]
lemma Hole.order : Numerics.EL ≤ Numerics.EU := by norm_num [Numerics.EL, Numerics.EU]
lemma Hole.lower (F : Facts) : Claim Numerics.EL := by
  apply Hole.claim_of (Hole.bounds F Hole.slack Hole.order).1 <;> norm_num [Hole.par, Hole.phys, gamma2, gamma3, Numerics.g1, Numerics.g2, Numerics.g3, Numerics.EL, Numerics.EU, Numerics.sigma]
lemma Hole.upper (F : Facts) : ¬Claim Numerics.EU :=
  (Hole.bounds F Hole.slack Hole.order).2 (by norm_num [Hole.par, Hole.phys, gamma2, gamma3, Numerics.g1, Numerics.g2, Numerics.g3, Numerics.EL, Numerics.EU, Numerics.sigma])

theorem main : Facts → Claim (-1.19013332400224324868304886222127962966752580545797159600449301697678610404101854096641900955671553162397705538606516430388566803835305765841858430556039843491185526645192656108890782558362253889245446186659838436273796740294892854743342291909484438458645240194407719977040953670) ∧ ¬Claim (-1.19013332400224324868304886222127962966752580545797159600449301697678610404101854096641900955671553162397705538606516430388566803835305765841858430556039843491185526645192656108890782558362253889245446186659838436273796740294892854743342291909484438458645240194407719977040935553) :=
  fun F => ⟨Hole.lower F, Hole.upper F⟩
```
